# The exchange energy of two spin qubits: bounds proved in Lean

## Problem

I want a rigorous lower bound on the exchange energy J of two electrons in a double quantum dot: the lowest energy of a triplet, less the ground-state energy, which is that of a singlet. This is the coupling that drives a gate between two spin qubits. The electrons move in a plane, each in the quartic double well (x² − d²)²/(8d²) + y²/2, and they repel as κ/r. Each well has the frequency ω at its bottom, and the units are those in which ħ, ω and the electron's effective mass are 1. I take d = 1.5 and κ = 2, which is about right for gallium arsenide with ħω = 3 meV, and there is no magnetic field. The known value, from my own variational calculation, is 0.03924454 ħω.

I'd like the triplet's energy to be bounded with Löwdin's inner projection, which puts an operator of finite rank below a positive one such as the repulsion, and not by Temple's or Lehmann's inequality. Please find the tightest bound that this method can give.

## Result

The exact value is 0.039244544968860929115085402828265612577245274974347808276747914998477556673152… The proved lower and upper bounds agree to 373 decimal places. The bounds differ by 3.7e-373 of the upper one. The known value quoted above is only approximate. The proof may go beyond the method asked for, which alone could give a much weaker bound.

## The claim in Lean 4

```lean
import Mathlib

open MeasureTheory

abbrev Space := EuclideanSpace ℝ (Fin 2)

/-- Half the distance between the two wells, d. -/
noncomputable def halfDistance : ℝ := 1.5

/-- The strength of the electrons' repulsion, κ. -/
noncomputable def coupling : ℝ := 2

/-- The double well. -/
noncomputable def well (p : Space) : ℝ :=
  (p 0 ^ 2 - halfDistance ^ 2) ^ 2 / (8 * halfDistance ^ 2) + p 1 ^ 2 / 2

/-- The potential energy of two electrons at `x`. -/
noncomputable def potential (x : Fin 2 → Space) : ℝ :=
  well (x 0) + well (x 1) + coupling / ‖x 0 - x 1‖

noncomputable def kinetic {N : ℕ} (ψ : (Fin N → Space) → ℝ) (x : Fin N → Space) : ℝ :=
  ∑ i, ∑ k, fderiv ℝ ψ x (Pi.single i (EuclideanSpace.single k 1)) ^ 2 / 2

/-- Every state that is multiplied by `sign` when the electrons change places has energy at least
`E`. The sign is 1 for a singlet and -1 for a triplet. -/
def EnergyAtLeast (sign E : ℝ) : Prop :=
  ∀ ψ : (Fin 2 → Space) → ℝ, ContDiff ℝ (⊤ : ℕ∞) ψ → HasCompactSupport ψ →
    (∀ x, ψ (x ∘ Equiv.swap 0 1) = sign * ψ x) →
    E * ∫ x, ψ x ^ 2 ≤ ∫ x, (kinetic ψ x + potential x * ψ x ^ 2)

/-- Every triplet has energy at least some `E`, and some singlet has less than `E - bound`. -/
def Claim (bound : ℝ) : Prop :=
  ∃ E : ℝ, EnergyAtLeast (-1) E ∧ ¬EnergyAtLeast 1 (E - bound)
```

## Numerical facts

These assertions were checked in ball arithmetic. The proof assumes them, as the proposition `Facts` about exact real numbers, with their definitions in the namespace `Numerics`. A body of `...` stands for an array in the certificate.

```python
bits = 1598

d = real(1.5)
kappa = real(2)

# Throughout, s is 0 for the singlet and 1 for the triplet. These enclose their lowest energies.
def lower(s: Nat) -> Real:
    return 2.697778874465237034942923…(380 characters) if s == 0 else 2.737023419434097964058008…(380 characters)

def upper(s: Nat) -> Real:
    return 2.697778874465237034942923…(380 characters) if s == 0 else 2.737023419434097964058008…(380 characters)

# The rank of the inner projection of the repulsion.
def rank(s: Nat) -> Nat: ...

# ---------------------------------------------------------------------------------------------------------------------
# 1. The base problem: without the repulsion, at most rank(s) levels lie below lower(s).
# The double well is an oscillator of frequency omega, plus offset, plus a square, which is also projected.

def omega() -> Real: ...
def modes() -> Nat: ...
def level(i: Nat) -> Real: ...
def orbital(i: Nat, a: Nat) -> Real: ...
def theta() -> Real: ...

offset = -(d**2 * omega()**2 * (omega()**2 + 1) / 2)

@table(modes(), modes())
def factor(n: Nat, a: Nat) -> Real:
    return ((2 * real(n) + 1 - d**2 * (4 * omega()**3 + 2 * omega()) if a == n else 0)
            + (sqrt(n + 1) * sqrt(n + 2) if a == n + 2 else 0) + (sqrt(n) * sqrt(n - 1) if a == n - 2 else 0))

assert 1 <= omega() and 1 <= theta() and all(0 <= level(i) for i in range(modes()))
assert psd(modes(), lambda a, b: (omega() * (a + 1 / 2) + offset if a == b else 0)
           + sum(1 / (32 * omega()**2 * d**2) * factor(n, a) * factor(n, b) for n in range(modes() - 2))
           - sum(level(i) * orbital(i, a) * orbital(i, b) for i in range(modes())))
assert psd(modes(), lambda a, b: (real(1) if a == b else 0) - sum(1 * orbital(i, a) * orbital(i, b) for i in range(modes())))
assert psd(modes(), lambda a, b: sum(theta() * orbital(i, a) * orbital(i, b) for i in range(modes())) - (real(1) if a == b else 0))

def below(s: Nat) -> Nat:
    top = theta()**2 * lower(s)
    return sum(sum(1 if level(i) + level(j) + k + l + 1 < top and (i < j or i == j and k + s <= l) else 0
                   for k in range(modes()) for l in range(modes())) if level(i) + level(j) < top else 0
               for i in range(modes()) for j in range(modes()))

assert all(0 <= lower(s) and lower(s) <= modes() + 2 * offset and below(s) <= rank(s) for s in range(2))

# ---------------------------------------------------------------------------------------------------------------------
# 2. The trial functions. Function f has the terms h(2i + parS, s) h(levelT, t) f(2j + parU, u) f(2k + parU, v), for
# i < slices and j + k < shells(i). Here h and f are orthonormal polynomials times exp(-x^2/4) and exp(-x^4/4).

def parS(s: Nat, f: Nat) -> Nat: ...
def levelT(s: Nat, f: Nat) -> Nat: ...
def parU(s: Nat, f: Nat) -> Nat: ...
def slices(s: Nat, f: Nat) -> Nat: ...
def shells(s: Nat, f: Nat, i: Nat) -> Nat: ...

# The coordinates are x1,2 = a s +- b (u^2 - v^2) and y1,2 = t/2 +- 2 b u v. With q = u^2 + v^2, the operator
# L = mu q (H0 - E) is banded, and mu q kappa / r is the constant g.
def scaleP() -> Real: ...
def scaleB() -> Real: ...

a2 = d**2 / scaleP()
b2 = scaleB() * a2
mu = 4 * d**2 / a2**2
g = mu * kappa / (2 * sqrt(b2))

# x f(n, x) = r(n + 1) f(n + 1, x) + r(n) f(n - 1, x). The squares of the true r satisfy Freud's equation, whose
# iterates lie alternately below and above them. So rho is within eta of r.
def span() -> Nat: ...
def depth() -> Nat: ...
def rounds() -> Nat: ...
def tiny() -> Nat: ...

def relax(n: Nat, x: Real) -> Real:
    return n / (x + sqrt(x * x + 2 * real(n)))

@table(2 * rounds() + 2, depth() + 1)
def freud(t: Nat, n: Nat) -> Real:
    return 0 if t == 0 else 0 if n == 0 else real(t % 2 * n) if depth() <= n else relax(n, freud(t - 1, n - 1) + freud(t - 1, n + 1))

@table(span())
def rho(n: Nat) -> Real:
    return sqrt(freud(2 * rounds(), n))

eta = (1 / 2)**tiny()
assert all(sqrt(freud(2 * rounds() + 1, n)) <= rho(n) + eta and rho(n) + eta <= 8 for n in range(span()))

# L = q [h + B (u^2 - v^2)^2 (B (u^2 - v^2)^2 + m)] + K_u + K_v, where h and m act on s.
# These are the bands of u^2, of u^3 and of K.
@table(span() - 1)
def u0(n: Nat) -> Real:
    return rho(n) * rho(n) + rho(n + 1) * rho(n + 1)

@table(span())
def u1(n: Nat) -> Real:
    return rho(n) * rho(n - 1)

def cubeA(n: Nat) -> Real:
    return rho(n) * (rho(n - 1) * rho(n - 1) + u0(n))

def cubeB(n: Nat) -> Real:
    return u1(n) * rho(n - 2)

kPlus = 16 * scaleB() * scaleP() + mu / (16 * b2)
kMinus = 16 * scaleB() * scaleP() - mu / (16 * b2)

@table(span() - 3)
def k0(n: Nat) -> Real:
    return kPlus * (cubeA(n) * cubeA(n) + cubeB(n) * cubeB(n) + cubeA(n + 1) * cubeA(n + 1) + cubeB(n + 3) * cubeB(n + 3))

@table(span() - 3)
def k1(n: Nat) -> Real:
    return kMinus * (cubeA(n) * cubeA(n - 1)) + kPlus * (cubeB(n) * cubeA(n - 2) + cubeA(n + 1) * cubeB(n + 1))

@table(span() - 3)
def k2(n: Nat) -> Real:
    return kMinus * (cubeA(n) * cubeB(n - 1) + cubeB(n) * cubeA(n - 3))

@table(span() - 3)
def k3(n: Nat) -> Real:
    return kMinus * (cubeB(n) * cubeB(n - 3))

# The band of s^2 beside its diagonal, and then the five bands of h and the three of m.
def s1(n: Nat) -> Real:
    return sqrt(n) * sqrt(n - 1)

alpha = 2 * scaleP() + mu / (16 * a2)

def across(n: Nat, ny: Nat, E: Real, o: Nat) -> Real:
    return (s1(n) * s1(n - 2) if o == 0 else s1(n) * (4 * real(n) - 2 - alpha) if o == 1 else
            s1(n)**2 + s1(n + 2)**2 + (2 * real(n) + 1) * (2 * real(n) + 1 - alpha + mu / (8 * a2)) + scaleP()**2 + mu * (ny + 1 / 2 - E)
            if o == 2 else s1(n + 2) * (4 * real(n) + 6 - alpha) if o == 3 else s1(n + 2) * s1(n + 4) if o == 4 else
            6 * s1(n) if o == 5 else 6 * (2 * real(n) + 1) - 18 * scaleP() if o == 6 else 6 * s1(n + 2))

# Multiplication by u^2 + v^2 and by u^2 - v^2, at the degrees n and m, from the four neighbours and the centre.
def plus(n: Nat, m: Nat, jl: Real, jh: Real, kl: Real, kh: Real, c: Real) -> Real:
    return u1(n) * jl + u1(n + 2) * jh + (u1(m) * kl + u1(m + 2) * kh) + (u0(n) + u0(m)) * c

def minus(n: Nat, m: Nat, jl: Real, jh: Real, kl: Real, kh: Real, c: Real) -> Real:
    return u1(n) * jl + u1(n + 2) * jh - (u1(m) * kl + u1(m + 2) * kh) + (u0(n) - u0(m)) * c

# ---------------------------------------------------------------------------------------------------------------------
# 3. The coefficients. From here to "stored", this only unpacks them, for k <= j. The proof holds whatever they are.

# Function 0 has millions of long coefficients. The Schroedinger equation predicts each from those further out, and the data
# has only the corrections. This is done in whole numbers, with digits in base 2^52, for the monic polynomials.
# A site is (i + 2, j + 4, k), and its level is w = 2 (i + 2) + j + 4. Sites are in the order of s, w downwards, i and k.
def zDrop(s: Nat, i: Nat, t: Nat) -> Nat: ...
def zLogS(s: Nat, i: Nat) -> Nat: ...
def zLogU(s: Nat, j: Nat) -> Nat: ...
def zOrigin(s: Nat) -> Nat: ...
def zStep(e: Nat) -> Nat: ...
def zHeight(s: Nat, i: Nat, j: Nat, k: Nat) -> Nat: ...
def zSpread(s: Nat, i: Nat, j: Nat, k: Nat) -> Nat: ...
def zSpreadRow(s: Nat, i: Nat, j: Nat) -> Nat: ...
def zSpreadEnd(s: Nat, n: Nat) -> Nat: ...
def zCdf(n: Nat) -> Nat: ...
def zStream(n: Nat) -> Nat: ...

@table(2, 352, 644 + 1)
def zReach(s: Nat, i: Nat, t: Nat) -> Nat:
    return 0 if t == 0 else zReach(s, i, t - 1) + zDrop(s, i, t - 1)

def zLevel(row: Nat) -> Nat:
    return 1368 - 1 - row // 352 % 1368

def zLength(s: Nat, w: Nat, i: Nat) -> Nat:
    return min(zReach(s, i, 644 - (w - 2 * i)), w + 1 - 2 * i)

@table(2 * 481536 + 1)
def zFirst(row: Nat) -> Nat:
    return 0 if row == 0 else zFirst(row - 1) + zLength((row - 1) // 481536, zLevel(row - 1), (row - 1) % 352)

zSites = zFirst(2 * 481536)

def zFindRow(site: Nat, row: Nat, width: Nat) -> Nat:
    return row if width == 0 else zFindRow(site, row + width if zFirst(min(row + width, 2 * 481536)) <= site else row, width // 2)

@table(zSites)
def zRow(site: Nat) -> Nat:
    return zFindRow(site, 0, 4194304)

# The position of 1/256 of the corrections' unit, in sixteenths of a bit.
def zUnit(site: Nat) -> Nat:
    row = zRow(site)
    s = row // 481536
    return zOrigin(s) - zLogS(s, row % 352) - zLogU(s, zLevel(row) - 2 * (row % 352)) - zLogU(s, site - zFirst(row) + 4)

def zCount(site: Nat) -> Nat:
    row = zRow(site)
    i = row % 352
    j = zLevel(row) - 2 * i
    k = site - zFirst(row)
    return (zUnit(site) % 832 // 16 + 4 * zHeight(row // 481536, i // 16, j // 16, k // 16)
            - (8 * (i % 16) + 5 * (j % 16 + k % 16)) // 4) // 52 + 1

# The number of digits in all the sites before this one.
@table(zSites + 1)
def zBefore(site: Nat) -> Nat:
    return 0 if site == 0 else zBefore(site - 1) + zCount(site - 1)

def zFindSite(digit: Nat, site: Nat, width: Nat) -> Nat:
    return site if width == 0 else zFindSite(digit, site + width if zBefore(min(site + width, zSites)) <= digit else site, width // 2)

@table(zBefore(zSites) // 16 + 1)
def zRough(n: Nat) -> Nat:
    return zFindSite(16 * n, 0, 67108864)

# The row of the site that has this digit, times 1024, plus k.
@table(zBefore(zSites))
def zOwner(digit: Nat) -> Nat:
    site = zFindSite(digit, zRough(digit // 16), 8)
    return zRow(site) * 1024 + site - zFirst(zRow(site))

# The corrections lie between -zRange and zRange, and are coded by asymmetric numeral systems.
@table(zSites)
def zRange(site: Nat) -> Nat:
    row = zRow(site)
    s = row // 481536
    i = row % 352
    j = zLevel(row) - 2 * i
    k = site - zFirst(row)
    inside = sum(1 if k + (2 * n + m + 1) // 2 < zReach(s, min(i + n + 1, 352 - 1), 644 - (j + n + m)) else 0 for n in range(7) for m in range(2))
    return (0 if j < k + (4 if s == parU(s, 0) else 5) else
            zStep(2 * zSpread(s, i // 16, j // 16, k // 16) + zSpreadRow(s, i, j // 32) + zSpreadEnd(s, inside) - 128))

def zFloor(x: Real, n: Nat, width: Nat) -> Nat:
    return n if width == 0 else zFloor(x, n if x < n + width else n + width, width // 2)

# The bytes that don't fit in data.npz.
def zPick(n: Nat, x0: Real, x1: Real, x2: Real, x3: Real, x4: Real, x5: Real, x6: Real, x7: Real, x8: Real, x9: Real, x10: Real, x11: Real, x12: Real, x13: Real, x14: Real, x15: Real) -> Real:
    return x0 if n == 0 else x1 if n == 1 else x2 if n == 2 else x3 if n == 3 else x4 if n == 4 else x5 if n == 5 else x6 if n == 6 else x7 if n == 7 else x8 if n == 8 else x9 if n == 9 else x10 if n == 10 else x11 if n == 11 else x12 if n == 12 else x13 if n == 13 else x14 if n == 14 else x15

def zPage0(n: Nat) -> Real:
    return zPick(n//16,zPick(n%16,0xe2d0ae68c218d9944ab1dc…(398 characters),0xc6c06821265a97b56ec53c…(398 characters),0x30f7fdf7193b03baa1f0d1…(398 characters),0x69c8f6c51643fb3ba68e21…(398 characters),0xdfb71fb062caf2bd4d9717…(398 characters),0x4699edc11b8639306682b5…(398 characters),0xaca04220dc7d74bb2b470b…(398 characters),0x5314af201e2160b9e5c43d…(398 characters),0xa276c7d716428d835d8292…(397 characters),0x259b16f96afb1b9d97f063…(398 characters),0x116c6b57ea92c69f3e3b60…(398 characters),0x84b3cce0389cde42c8d565…(398 characters),0xf3866b024fec08ecac5ee0…(398 characters),0x7a79b3e9c5b6e29a00 … (10368 more characters)
… (the rest is unrolled code or a table)
# Left out here: 77 repetitive lines, which define zPage1, zPage2, zPage3, zPage4, zPage5, zPage6, zPage7, zPage8, zPage9, zPage10, zPage11, zPage12 and more.

def zLiteral(n: Nat) -> Real:
    return zPage0(n % 256) if n // 256 == 0 else zPage1(n % 256) if n // 256 == 1 else zPage2(n % 256) if n // 256 == 2 else zPage3(n % 256) if n // 256 == 3 else zPage4(n % 256) if n // 256 == 4 else zPage5(n % 256) if n // 256 == 5 else zPage6(n % 256) if n // 256 == 6 else zPage7(n % 256) if n // 256 == 7 else zPage8(n % 256) if n // 256 == 8 else zPage9(n % 256) if n // 256 == 9 else zPage10(n % 256) if n // 256 == 10 else zPage11(n % 256) if n // 256 == 11 else zPage12(n % 256) if n // 256 == 12 else zPage13(n % 256) if n // 256 == 13 else zPage14(n % 256) if n // 256 == 14 else zPage15(n % 256) if n // 256 == 15 else zPage16(n % 256) if n // 256 == 16 else zPage17(n % 256) if n // 256 == 17 else zPage18(n % 256) if n // 256 == 18 else zPage19(n % 256) if n // 256 == 19 else zPage20(n % 256) if n // 256 == 20 else zPage21(n % 256) if n // 256 == 21 else zPage22(n % 256) if n // 256 == 22 else zPage23(n % 256) if n // 256 == 23 else zPage24(n % 256) if n // 256 == 24 else zPage25(n % 256) if n // 256 == 25 else zPage26(n % 256) if n // 256 == 26 else zPage27(n % 256) if n // 256 == 27 else zPage28(n % 256) if n // 256 == 28 else zPage29(n % 256) if n // 256 == 29 else zPage30(n % 256) if n // 256 == 30 else zPage31(n % 256) if n // 256 == 31 else zPage32(n % 256) if n // 256 == 32 else zPage33(n % 256) if n // 256 == 33 else zPage34(n % 256) if n // 256 == 34 else zPage35(n % 256) if n // 256 == 35 else zPage36(n % 256) if n // 256 == 36 else zPage37(n % 256) if n // 256 == 37 else zPage38(n % 256) if n // 256 == 38 else 0

@table(9892, 198)
def zLeft(n: Nat, t: Nat) -> Real:
    return (zLiteral(n) + 1 / 2) / real(256)**197 if t == 0 else (zLeft(n, t - 1) - zFloor(zLeft(n, t - 1), 0, 128)) * 256

@table(21892957)
def zByte(at: Nat) -> Nat:
    return zStream(at) if at < 19934494 else zFloor(zLeft((at - 19934494) // 198, (at - 19934494) % 198), 0, 128)

def zBelow(y: Nat, count: Nat) -> Nat:
    u = y * 67108864 // count
    return (zCdf(u // 65536) + (zCdf(u // 65536 + 1) - zCdf(u // 65536)) * (u % 65536) // 65536) * (16777216 - count) // 1073741824 + y

def zSearch(slot: Nat, count: Nat, y: Nat, width: Nat) -> Nat:
    return y if width == 0 else zSearch(slot, count, y + width if y + width < count and zBelow(y + width, count) <= slot else y, width // 2)

def zRefill(x: Nat, at: Nat, fuel: Nat) -> Nat:
    return x * 33554432 + at if fuel == 0 else zRefill(x * 256 + zByte(at), at + 1, fuel - 1) if x < 1073741824 else x * 33554432 + at

def zNext(word: Nat, count: Nat) -> Nat:
    x = word // 33554432
    y = zSearch(x % 16777216, count, 0, 8388608)
    return zRefill((zBelow(y + 1, count) - zBelow(y, count)) * (x // 16777216) + x % 16777216 - zBelow(y, count), word % 33554432, 4)

@table(zSites)
def zCoder(site: Nat) -> Nat:
    return 58360356712 * 33554432 if site == 0 else zNext(zCoder(site - 1), 2 * zRange(site - 1) + 1)

def zSymbol(site: Nat) -> Nat:
    return zSearch(zCoder(site) // 33554432 % 16777216, 2 * zRange(site) + 1, 0, 8388608)

# A trellis code supplies one more bit of each correction, from the earlier ones in its row.
def zTrellis(n: Nat) -> Nat: ...

@table(zSites)
def zState(site: Nat) -> Nat:
    return 0 if site == 0 else 0 if site == zFirst(zRow(site)) else zTrellis(2 * zState(site - 1) + (zSymbol(site - 1) + zRange(site - 1)) % 2)

# The operator in the monic basis, at n = j + 8 or i + 2. The kinds are 1, two bands of u^2, seven of K + g/2, five of h,
# three of m, and the roots 3 +- sqrt(8) of the leading terms s^4 + 6 s^2 u^4 + u^8.
def zBandU(n: Nat, o: Nat) -> Real:
    factors = prod(sqrt(scaleB()) * u1(n - 2 * t) for t in range(3 - o)) * prod(sqrt(scaleB()) * u1(n + 2 * t + 2) for t in range(o - 3))
    m = n + 2 * (o - 3)
    x = sqrt(scaleB()) * (k0(m) + g / 2 if o == 3 else k1(m) if o == 2 or o == 4 else k2(m) if o == 1 or o == 5 else k3(m))
    return 0 if n < 2 * (3 - o) else x / factors if o < 3 else x * factors

def zBandS(s: Nat, n: Nat, o: Nat, centre: Nat) -> Real:
    return (0 if n < 2 * (centre - o) else across(n, 0, 2.697778874465237034942923…(208 characters) if s == 0 else 2.737023419434097964058008…(208 characters), o)
            * prod(s1(n + 2 * t + 2) for t in range(o - centre)) / prod(s1(n - 2 * t) for t in range(centre - o)))

@table(40 * 664)
def zConstant(c: Nat) -> Real:
    s = c // (20 * 664)
    kind = c // 664 % 20
    n = c % 664
    m = 2 * (n - 8) + parU(s, 0)
    return (1 if kind == 0 else 3 + sqrt(8) if kind == 18 else 3 - sqrt(8) if kind == 19 else 0 if n < (8 if kind < 10 else 2) else
            sqrt(scaleB()) * u0(m) if kind == 1 else scaleB() * u1(m + 2)**2 if kind == 2 else zBandU(m, kind - 3) if kind < 10 else
            zBandS(s, 2 * (n - 2), kind - 10, 2 if kind < 15 else 6))

@table(40 * 664, 15 + 1)
def zRemainder(c: Nat, t: Nat) -> Real:
    return (abs(zConstant(c)) + 0.37 / real(4503599627370496)**15 if t == 0 else
            (zRemainder(c, t - 1) - zFloor(zRemainder(c, t - 1), 0, 2251799813685248)) * 4503599627370496)

# The digits of the constants from the top, with zeros around them. The sign is above each digit.
@table(40 * 664 * 21)
def zDigit(n: Nat) -> Nat:
    return ((zFloor(zRemainder(n // 21, n % 21 - 1), 0, 2251799813685248) if 0 < n % 21 and n % 21 <= 15 + 1 else 0)
            + (4503599627370496 if zConstant(n // 21) < 0 else 0))

# Each level has three phases. The first gives five numbers for each site, which are g1 to g4 of "part" without this level's
# coefficients, and the residual. The second gives the coefficients, and the third completes g1 to g4.
# The first two solve for the leading terms from both ends, so the sites after this many digits come in reverse order.
def zTurnRow(phase: Nat, w: Nat) -> Nat:
    return min(w * (34 if phase == 0 else 363) // 1024 + 2, 352) if phase < 2 else 352

@table(8 * 1368)
def zTurn(n: Nat) -> Nat:
    return zBefore(zFirst(n // 4 * 352 + (0 if n % 4 == 3 else zTurnRow(n % 4, zLevel(n // 4 * 352)))))

# This folds the triangle of j and k into a rectangle.
def zIndex(phase: Nat, s: Nat, i: Nat, j: Nat, k: Nat) -> Nat:
    return ((2 * phase + s) * 352 + i) * 110556 + (j * (332 + 1) + k if j < 332 else (j - 332) * (332 + 1) + 332 - k)

def zSpotOf(phase: Nat, site: Nat) -> Nat:
    n = zRow(site) // 352 * 4
    before = zBefore(site) if zBefore(site) < zTurn(n + phase) else zTurn(n + phase) + zTurn(n + 2) - zBefore(site + 1)
    start = (5 * zTurn(n + 3) + 5 * before if phase == 0 else 4 * zTurn(n + 3) + 5 * zTurn(n + 2) + before if phase == 1 else
             6 * zTurn(n + 2) + 4 * before)
    return start * 65536 + zUnit(site) // 832 * 32 + zBefore(site + 1) - zBefore(site)

# At zIndex: where a site's numbers start in zWord, the position of their lowest digit, and how many digits each has.
@table(6 * 352 * 110556)
def zSpot(n: Nat) -> Nat:
    y = n % 110556 // (332 + 1)
    x = n % (332 + 1)
    j = y if x <= y else y + 332
    k = x if x <= y else 332 - x
    i = n // 110556 % 352
    row = n // (110556 * 352) % 2 * 481536 + (1368 - 1 - 2 * i - j) * 352 + i
    return zSpotOf(n // (2 * 110556 * 352), zFirst(row) + k) if zFirst(row) + k < zFirst(row + 1) else 0

# Each number is a sum of multiples of earlier numbers, which zTerms lists. See terms() in codec.py.
def zTerms(n: Nat) -> Nat: ...

# 2^52, plus the low half of (x - 2^51) a, plus the high half of (x - 2^51) b.
def zMultiply(x: Nat, a: Nat, b: Nat) -> Nat:
    x0 = x % 67108864
    x1 = x // 67108864 % 67108864
    b1 = b // 67108864 % 67108864
    return (4503599627370496 + x0 * (a % 67108864) + (x0 * (a // 67108864 % 67108864) + x1 * (a % 67108864)) % 67108864 * 67108864
            + x1 * b1 + (x0 * b1 + x1 * (b % 67108864)) // 67108864 - (a % 2 * 2251799813685248 + b % 4503599627370496 // 2))

def zCorrected(x: Nat, site: Nat, limb: Nat) -> Nat:
    step = zStep(128 + zUnit(site) % 16)
    cut = 2**(52 - zUnit(site) % 832 // 16)
    more = step * (2 * zSymbol(site) + zState(site) % 2)
    less = step * 2 * zRange(site)
    return x + more % cut * (4503599627370496 // cut) - less % cut * (4503599627370496 // cut) if limb == 0 else x + more // cut - less // cut

# The zOwner of an entry of zWord, times 4, plus its phase.
def zLocate(at: Nat) -> Nat:
    n = zOwner(at // 10) // (1024 * 352) * 4
    start = zTurn(n + 3)
    stop = zTurn(n + 2)
    phase = 0 if at < 5 * start + 5 * stop else 1 if at < 4 * start + 6 * stop else 2
    digit = at // 5 - start if phase == 0 else at - 4 * start - 5 * stop if phase == 1 else (at - 6 * stop) // 4
    turn = zTurn(n + phase)
    return zOwner(digit if digit < turn else turn + stop - 1 - digit) * 4 + phase

# An entry is a digit plus 2^51, and above that the carry plus 2048. Each term has 2^58 added, to keep it positive.
@table(10 * zBefore(zSites))
def zWord(at: Nat) -> Nat:
    found = zLocate(at)
    row = found // 4096
    s = row // 481536
    i = row % 352
    j = zLevel(row) - 2 * i
    k = found // 4 % 1024
    odd = 1 * s
    here = zSpot(zIndex(found % 4, s, i, j, k))
    stage = (at - here // 65536) // (here % 32) + (0 if found % 4 == 0 else found % 4 + 4)
    limb = (at - here // 65536) % (here % 32)
    l = here // 32 % 2048 + limb
    listed = 32 * (3 * stage + (0 if i < zTurnRow(0, zLevel(row)) else 1 if i < zTurnRow(1, zLevel(row)) else 2))
    count = zTerms(listed + (30 if j < k + 4 else 31))

    def earlier(place: Nat) -> Nat:
        return zWord(place) if place < at else 0

    # One column of a product. The chain stands for a loop, because a long loop would start threads.
    def chain15(first: Nat, t: Nat, n: Nat, a: Nat) -> Nat:
        b = zDigit(t + 16)
        return zMultiply(earlier(first + 15), a, b)
    def chain14(first: Nat, t: Nat, n: Nat, a: Nat) -> Nat:
        b = zDigit(t + 15)
        return zMultiply(earlier(first + 14), a, b) + (chain15(first, t, n, b) if 15 < n else 0)
    def chain13(first: Nat, t: Nat, n: Nat, a: Nat) -> Nat:
        b = zDigit(t + 14)
        return zMultiply(earlier(first + 13), a, b) + (chain14(first, t, n, b) if 14 < n else 0)
    def chain12(first: Nat, t: Nat, n: Nat, a: Nat) -> Nat:
        b = zDigit(t + 13)
        return zMultiply(earlier(first + 12), a, b) + (chain13(first, t, n, b) if 13 < n else 0)
    def chain11(first: Nat, t: Nat, n: Nat, a: Nat) -> Nat:
        b = zDigit(t + 12)
        return zMultiply(earlier(first + 11), a, b) + (chain12(first, t, n, b) if 12 < n else 0)
    … (32 more lines like those above)
        return zMultiply(earlier(first + 0), a, b) + (chain1(first, t, n, b) if 1 < n else 0)

    def term(x: Nat) -> Nat:
        a = j + x // 64 % 16
        b = k + x // 1024 % 8 + 5
        flip = 0 if x // 65536 % 4 == 2 else b - a
        jj = a + flip - x // 16777216 % 16
        kk = b - flip - 8
        spot = (0 if b < flip + 8 or a + flip < kk + x // 16777216 % 16 or x // 65536 % 4 == 1 and flip == 0 else
                zSpot(zIndex(x // 268435456, s, i + x // 8 % 8 - 2, jj, kk)))
        lo = spot // 32 % 2048
        kind = x // 524288 % 32
        m = l - lo if kind >= 20 else l - 1 - lo
        n = spot % 32 - m if kind < 20 else 1 if lo <= l and m < spot % 32 else 0
        first = spot // 65536 + x % 8 * (spot % 32) + m
        t = ((20 * s + kind) * 664 + (i if x // 8192 % 8 == 0 else k + 8 if x // 8192 % 8 == 7 else j + 4 + x // 8192 % 8)) * 21 + lo + m + 1 - l
        top = 0 if n == 0 or kind >= 20 else zDigit(t)
        more = 0 if n == 0 else chain0(first, t, n, top) if kind < 20 else earlier(first) % 4503599627370496 * (kind - 20)
        less = n * (4503599627370496 if kind < 20 else 2251799813685248 * (kind - 20))
        return (288230376151711744 + more - less if (x // 262144 + top // 4503599627370496 + (0 if flip == 0 else odd + x // 16777216)) % 2 == 0 else
                288230376151711744 + less - more)

    total = (sum(term(zTerms(listed + 7 * y + z)) for y in range(min((count + 6) // 7, 7)) for z in range(min(count - 7 * y, 7)))
             + (32 - count) * 288230376151711744 + 2251799813685248 + (earlier(at - 1) // 4503599627370496 if 0 < limb else 2048) - 2048)
    return total if stage != 5 else 2251799813685248 if j < k + 4 + odd else zCorrected(total, zFirst(row) + k, limb) if limb < 2 else total

# Back to the orthonormal basis. The norms are for u in the singlet, for u in the triplet, and for s.
@table(3, 664)
def zNorm(s: Nat, n: Nat) -> Real:
    return 1 if n == 0 else zNorm(s, n - 1) * (s1(2 * n) if s == 2 else sqrt(scaleB()) * u1(2 * n + parU(s, 0)))

@table(2, 352, 644)
def zNorms(s: Nat, i: Nat, j: Nat) -> Real:
    return zNorm(2, i) * zNorm(s, j)

@table(2048)
def zPower(n: Nat) -> Real:
    return real(4503599627370496)**n / real(4503599627370496)**900

@table(64)
def zBias(n: Nat) -> Real:
    return sum(2251799813685248 * real(4503599627370496)**t for t in range(n))

def zValue(start: Nat, n: Nat) -> Real:
    return real(zWord(start) % 4503599627370496) if n <= 1 else zValue(start + 1, n - 1) * zPower(900 + 1) + zWord(start) % 4503599627370496

def zMain(s: Nat, i: Nat, j: Nat, k: Nat) -> Real:
    spot = zSpot(zIndex(1, s, i + 2, j + 4, k))
    return 0 if spot == 0 else (zValue(spot // 65536, spot % 32) - zBias(spot % 32)) * zPower(spot // 32 % 2048) * zNorm(s, k) * zNorms(s, i, j)

# The other functions need only a few digits, which are stored byte by byte, with the sign in the lowest bit.
def zStart(s: Nat, f: Nat, i: Nat) -> Nat: ...
def zScale(s: Nat, f: Nat) -> Real: ...
def zBytes(t: Nat, n: Nat) -> Nat: ...

def zOther(s: Nat, f: Nat, n: Nat) -> Real:
    x = sum(zBytes(t, n) * 256**t for t in range(6))
    return zScale(s, f) * (real(x // 2) if x % 2 == 0 else -real(x // 2))

def stored(s: Nat, f: Nat, i: Nat, j: Nat, k: Nat) -> Real:
    return zMain(s, i, j, k) if f == 0 else zOther(s, f, zStart(s, f, i) + (j + k + 1) * (j + k + 1) // 4 + k)

def size(s: Nat, f: Nat, i: Nat) -> Nat:
    return shells(s, f, i) if i < slices(s, f) else 0

def coef(s: Nat, f: Nat, i: Nat, j: Nat, k: Nat) -> Real:
    return ((stored(s, f, i, max(j, k), min(j, k)) if s == parU(s, f) else
             stored(s, f, i, j, k) if k < j else -stored(s, f, i, k, j) if j < k else 0) if j + k < size(s, f, i) else 0)

# ---------------------------------------------------------------------------------------------------------------------
# 4. Loewdin's matrix, and the Rayleigh quotients.

def reach(s: Nat, f: Nat, i: Nat) -> Nat:
    return max(max(max(size(s, f, i - 2), size(s, f, i - 1)), max(size(s, f, i + 1), size(s, f, i + 2))), size(s, f, i)) + 5

# The part of <x L fa + y fa, (L + g) fb> that comes from slice i. In the tables, m = 0 is fa and m = last is fb.
def part(s: Nat, fa: Nat, fb: Nat, i: Nat, E: Real, x: Real, y: Real) -> Real:
    p = parU(s, fa)
    R = min(reach(s, fa, i), reach(s, fb, i))
    last = 0 if fa == fb else 1

    @table(8)
    def h(o: Nat) -> Real:
        return across(2 * i + parS(s, fa), levelT(s, fa), E, o)

    @table(last + 1, 3, R + 5, R // 2 + 6)
    def c(m: Nat, o: Nat, j: Nat, k: Nat) -> Real:
        return coef(s, fa if m == 0 else fb, i + o - 1, j, k) if k <= j + 5 and j + k < R + 5 else 0

    @table(last + 1, R + 4, R // 2 + 5)
    def g1(m: Nat, j: Nat, k: Nat) -> Real:
        return (minus(2 * j + p, 2 * k + p, c(m, 1, j - 1, k), c(m, 1, j + 1, k), c(m, 1, j, k - 1), c(m, 1, j, k + 1), c(m, 1, j, k))
                if k <= j + 4 and j + k < R + 4 else 0)

    @table(last + 1, R + 3, R // 2 + 4)
    def g2(m: Nat, j: Nat, k: Nat) -> Real:
        return (scaleB() * minus(2 * j + p, 2 * k + p, g1(m, j - 1, k), g1(m, j + 1, k), g1(m, j, k - 1), g1(m, j, k + 1), g1(m, j, k))
                + (h(5) * c(m, 0, j, k) + h(6) * c(m, 1, j, k) + h(7) * c(m, 2, j, k)) if k <= j + 3 and j + k < R + 3 else 0)

    @table(last + 1, R + 2, R // 2 + 3)
    def g3(m: Nat, j: Nat, k: Nat) -> Real:
        return (minus(2 * j + p, 2 * k + p, g2(m, j - 1, k), g2(m, j + 1, k), g2(m, j, k - 1), g2(m, j, k + 1), g2(m, j, k))
                if k <= j + 2 and j + k < R + 2 else 0)

    @table(last + 1, R + 1, R // 2 + 2)
    def g4(m: Nat, j: Nat, k: Nat) -> Real:
        return (scaleB() * minus(2 * j + p, 2 * k + p, g3(m, j - 1, k), g3(m, j + 1, k), g3(m, j, k - 1), g3(m, j, k + 1), g3(m, j, k))
                + (h(0) * coef(s, fa if m == 0 else fb, i - 2, j, k) + h(1) * c(m, 0, j, k) + h(2) * c(m, 1, j, k)
                   + h(3) * c(m, 2, j, k) + h(4) * coef(s, fa if m == 0 else fb, i + 2, j, k)) if k <= j + 1 and j + k < R + 1 else 0)

    @table(last + 1, R, R // 2 + 1)
    def L(m: Nat, j: Nat, k: Nat) -> Real:
        return (plus(2 * j + p, 2 * k + p, g4(m, j - 1, k), g4(m, j + 1, k), g4(m, j, k - 1), g4(m, j, k + 1), g4(m, j, k))
                + (k3(2 * j + p) * c(m, 1, j - 3, k) + k2(2 * j + p) * c(m, 1, j - 2, k) + k1(2 * j + p) * c(m, 1, j - 1, k)
                   + k1(2 * j + p + 2) * c(m, 1, j + 1, k) + k2(2 * j + p + 4) * c(m, 1, j + 2, k) + k3(2 * j + p + 6) * c(m, 1, j + 3, k)
                   + (k3(2 * k + p) * c(m, 1, j, k - 3) + k2(2 * k + p) * c(m, 1, j, k - 2) + k1(2 * k + p) * c(m, 1, j, k - 1)
                      + k1(2 * k + p + 2) * c(m, 1, j, k + 1) + k2(2 * k + p + 4) * c(m, 1, j, k + 2) + k3(2 * k + p + 6) * c(m, 1, j, k + 3))
                   + (k0(2 * j + p) + k0(2 * k + p)) * c(m, 1, j, k)) if k <= j and j + k < R else 0)

    return sum((x * L(0, j, k) + y * c(0, 1, j, k)) * (L(last, j, k) + g * c(last, 1, j, k)) * (1 if k == j else 2)
               for j in range(R) for k in range(min(j + 1, R - j)))

@table(max(slices(0, 0), slices(1, 0)) + 2, 2, max(rank(0), rank(1)), max(rank(0), rank(1)))
def lowdinPart(i: Nat, s: Nat, fa: Nat, fb: Nat) -> Real:
    return (part(s, fa, fb, i, lower(s), 1, 0) if fa < rank(s) and fb < rank(s) and parS(s, fa) == parS(s, fb)
            and levelT(s, fa) == levelT(s, fb) and parU(s, fa) == parU(s, fb) else 0)

@table(max(slices(0, 0), slices(1, 0)) + 2, 2)
def ritzPart(i: Nat, s: Nat) -> Real:
    return part(s, 0, 0, i, upper(s), 0, 1)

assert 0 < d and 0 < kappa and 0 < scaleP() and 0 < scaleB()
assert all(0 < rank(s) and all(parS(s, f) < 2 and parU(s, f) < 2 and slices(s, f) <= slices(s, 0) for f in range(rank(s))) for s in range(2))

# With these crude bounds, using rho for r changes each entry by at most 2^250 eta.
big = real(2)**40
assert abs(scaleB()) <= real(2)**10 and abs(kPlus) <= big and abs(kMinus) <= big and abs(g) <= big and span() <= 8192
assert all(rank(s) <= 1024 and slices(s, 0) <= 4094 and all(
    2 * reach(s, f, i) + 16 <= span()
    and all(abs(across(2 * i + parS(s, f), levelT(s, f), lower(s), o)) <= big for o in range(8))
    and all(abs(across(2 * i + parS(s, f), levelT(s, f), upper(s), o)) <= big for o in range(8))
    and all(abs(coef(s, f, i, j, k)) <= 1 for j in range(size(s, f, i)) for k in range(min(j + 1, size(s, f, i) - j)))
    for i in range(slices(s, 0) + 2) for f in range(rank(s))) for s in range(2))

# Lower bounds: <(H0 - E) fa, (r / kappa) (H0 - E) fb> + <fa, (H0 - E) fb> is negative definite at E = lower(s).
assert all(psd(rank(s), lambda fa, fb: -sum(lowdinPart(i, s, fa, fb) for i in range(slices(s, 0) + 2))
               - (2048 * (real(2)**250 * eta) if fa == fb else 0)) for s in range(2))

# Upper bounds: <f0, (H - E) f0> is negative at E = upper(s).
assert all(sum(ritzPart(i, s) for i in range(slices(s, 0) + 2)) + real(2)**250 * eta < 0 for s in range(2))

# The exchange energy.
assert 0.039244544968860929115085…(380 characters) <= lower(1) - upper(0) and upper(1) - lower(0) <= 0.039244544968860929115085…(380 characters)
```

The certificate's arrays, by value or by size: omega = 1.6875; modes = 54; level: 54; orbital: 54 × 54; theta = 1.00000000001; rank = [5, 3]; parS = [[0, 0, 0, 0, 1], [0, 0, 1, 0, 0]]; levelT = [[0, 0, 0, 1, 0], [0, 0, 0, 0, 0]]; parU = [[0, 0, 0, 0, 0], [0, 1, 0, 0, 0]]; slices = [[344, 30, 31, 25, 26], [341, 25, 23, 0, 0]]; shells: 2 × 5 × 344; zStart: 2 × 5 × 344; zScale: 2 × 5; zBytes: 6 × 7129; zStep: 512; zTerms: 960; zTrellis: 512; zDrop: 2 × 352 × 644; zLogS: 2 × 666; zLogU: 2 × 668; zOrigin = [738527, 738527]; zHeight: 2 × 23 × 41 × 22; zSpread: 2 × 23 × 41 × 22; zSpreadRow: 2 × 352 × 21; zSpreadEnd: 2 × 15; scaleP = 38.0; scaleB = 1.25; tiny = 1550; rounds = 787; zCdf: 1026; zStream: 19934494; span = 1344; depth = 2184.

## Proof

Comments that start with `-->` or `/->` are Lean's own output: what is new in the first goal and its hypotheses before the next tactic, apart from very long entries. In them, … is a subterm that hasn't changed since that goal or hypothesis was last shown.

```lean
/-! ## Löwdin's inner projection, for forms on any real vector space -/
namespace Lowdin
open Matrix
variable {V : Type*} [AddCommGroup V] [Module ℝ V] {n : ℕ}

/-- The quadratic form of the operator of finite rank `∑ W|gᵢ⟩ (⟨g|W|g⟩⁻¹)ᵢⱼ ⟨gⱼ|W`. -/
noncomputable def innerProjection (W : LinearMap.BilinForm ℝ V) (g : Fin n → V) (ψ : V) : ℝ :=
  (fun i => W (g i) ψ) ⬝ᵥ (Matrix.of fun i j => W (g i) (g j))⁻¹ *ᵥ fun i => W (g i) ψ

lemma expand {m : ℕ} (B : LinearMap.BilinForm ℝ V) (f : Fin m → V) (x : Fin m → ℝ) :
    B (∑ i, x i • f i) (∑ i, x i • f i) = ∑ i, ∑ j, x i * B (f i) (f j) * x j := by
  simp only [map_sum, map_smul, LinearMap.sum_apply, LinearMap.smul_apply, smul_eq_mul, Finset.mul_sum]
  --> ⊢ ∑ x_1, ∑ i, x x_1 * (x i * (B (f i)) (f x_1)) = ∑ i, ∑ j, x i * (B (f i)) (f j) * x j
  rw [Finset.sum_comm]
  --> ⊢ ∑ y, ∑ x_1, x x_1 * (x y * (B (f y)) (f x_1)) = ∑ i, ∑ j, x i * (B (f i)) (f j) * x j
  exact Finset.sum_congr rfl fun i _ => Finset.sum_congr rfl fun j _ => by ring

variable {W : LinearMap.BilinForm ℝ V} {g : Fin n → V}

lemma exists_projection (hG : IsUnit (Matrix.of fun i j => W (g i) (g j)).det) (ψ : V) :
    ∃ p, innerProjection W g ψ = W p ψ ∧ W p p = W p ψ ∧
      ∀ x : Fin n → ℝ, W (∑ i, x i • g i) p = W (∑ i, x i • g i) ψ := by
  obtain ⟨y, hy⟩ : ∃ y, y = (Matrix.of fun i j => W (g i) (g j))⁻¹ *ᵥ fun i => W (g i) ψ := ⟨_, rfl⟩
  have h1 : (Matrix.of fun i j => W (g i) (g j)) *ᵥ y = fun i => W (g i) ψ := by
    rw [hy, mulVec_mulVec, mul_nonsing_inv _ hG, one_mulVec]
  have h2 (i) : W (g i) (∑ j, y j • g j) = W (g i) ψ := by
    simpa [mulVec, dotProduct, mul_comm] using congrFun h1 i
  have h3 (x : Fin n → ℝ) : W (∑ i, x i • g i) (∑ j, y j • g j) = W (∑ i, x i • g i) ψ := by
    generalize ∑ j, y j • g j = p at h2
    --> p : V;  h2 : ∀ (i : Fin n), (W (g i)) p = (W (g i)) ψ
    --> ⊢ (W (∑ i, x i • g i)) p = (W (∑ i, x i • g i)) ψ
    simp [h2]
  refine ⟨_, ?_, h3 y, h3⟩
  --> ⊢ innerProjection W g ψ = (W (∑ i, y i • g i)) ψ
  rw [innerProjection, ← hy]
  --> ⊢ (fun i => (W (g i)) ψ) ⬝ᵥ y = (W (∑ i, y i • g i)) ψ
  simp [dotProduct, mul_comm]

/-- The inner projection of a positive operator lies below it. -/
theorem innerProjection_le (symm : ∀ u v, W u v = W v u) (pos : ∀ u, 0 ≤ W u u) (ψ : V) :
    innerProjection W g ψ ≤ W ψ ψ := by
  by_cases hG : IsUnit (Matrix.of fun i j => W (g i) (g j)).det
  --> hG : IsUnit (of fun i j => (W (g i)) (g j)).det
  · obtain ⟨p, h1, h2, -⟩ := exists_projection hG ψ
    --> p : V;  h1 : innerProjection W g ψ = (W p) ψ;  h2 : (W p) p = (W p) ψ
    have := pos (ψ - p)
    --> this : 0 ≤ (W (ψ - p)) (ψ - p)
    simp only [map_sub, LinearMap.sub_apply] at this
    --> this : 0 ≤ (W ψ) ψ - (W p) ψ - ((W ψ) p - (W p) p)
    linarith [symm p ψ]
  --> hG : ¬IsUnit (of fun i j => (W (g i)) (g j)).det
  · simpa [innerProjection, nonsing_inv_apply_not_isUnit _ hG] using pos ψ

/-- The form `A` is negative definite on no subspace of `S` of dimension `n + 1`. -/
def IndexAtMost (A : LinearMap.BilinForm ℝ V) (S : Set V) (n : ℕ) : Prop :=
  ∀ F : Fin (n + 1) → V, (∀ i, F i ∈ S) → ∃ x : Fin (n + 1) → ℝ, x ≠ 0 ∧ 0 ≤ A (∑ i, x i • F i) (∑ i, x i • F i)

/-- The intermediate problem. Let `A = H₀ - E` have at most `n` negative directions, and make Löwdin's
choice `W gᵢ = (H₀ - E) fᵢ`. If the matrix `⟨g|W + W (H₀ - E)⁻¹ W|g⟩ = ⟨g|W|g⟩ + ⟨f|H₀ - E|f⟩` is negative
definite, then `H₀` plus the inner projection of `W` is at least `E`. -/
theorem intermediate_nonneg {A : LinearMap.BilinForm ℝ V} {S : Set V} {f : Fin n → V}
    (symmA : ∀ u v, A u v = A v u) (symm : ∀ u v, W u v = W v u) (pos : ∀ u, 0 ≤ W u u)
    (index : IndexAtMost A S n) (hf : ∀ i, f i ∈ S) (choice : ∀ i ψ, W (g i) ψ = A (f i) ψ)
    (negative : ∀ x : Fin n → ℝ, x ≠ 0 → ∑ i, ∑ j, x i * (W (g i) (g j) + A (f i) (f j)) * x j < 0)
    {ψ : V} (hψ : ψ ∈ S) : 0 ≤ A ψ ψ + innerProjection W g ψ := by
  have hc (x : Fin n → ℝ) (u) : W (∑ i, x i • g i) u = A (∑ i, x i • f i) u := by simp [choice]
  have hn (x : Fin n → ℝ) (hx : x ≠ 0) :
      W (∑ i, x i • g i) (∑ i, x i • g i) + A (∑ i, x i • f i) (∑ i, x i • f i) < 0 := by
    simpa only [expand, mul_add, add_mul, Finset.sum_add_distrib] using negative x hx
  have hG : IsUnit (Matrix.of fun i j => W (g i) (g j)).det := by
    rw [isUnit_iff_ne_zero, Ne, ← exists_mulVec_eq_zero_iff]
    --> ⊢ ¬∃ v, v ≠ 0 ∧ (of fun i j => (W (g i)) (g j)) *ᵥ v = 0
    rintro ⟨x, hx, h⟩
    --> x : Fin n → ℝ;  hx : x ≠ 0;  h : (of fun i j => (W (g i)) (g j)) *ᵥ x = 0  ⊢ False
    have h2 (i) : W (g i) (∑ j, x j • g j) = 0 := by simpa [mulVec, dotProduct, mul_comm] using congrFun h i
    have h3 (p) (hp : ∀ i, W (g i) p = 0) : W (∑ j, x j • g j) p = 0 := by simp [hp]
    have h4 := hn x hx
    --> h4 : (W (∑ i, x i • g i)) (∑ i, x i • g i) + (A (∑ i, x i • f i)) (∑ i, x i • f i) < 0
    have h5 := h3 _ h2
    --> h5 : (W (∑ j, x j • g j)) (∑ j, x j • g j) = 0
    rw [← hc] at h4
    --> h4 : (W (∑ i, x i • g i)) (∑ i, x i • g i) + (W (∑ i, x i • g i)) (∑ i, x i • f i) < 0
    generalize ∑ j, x j • g j = u at h4 h5
    --> u : V;  h4 : (W u) u + (W u) (∑ i, x i • f i) < 0;  h5 : (W u) u = 0
    generalize ∑ j, x j • f j = v at h4
    --> v : V;  h4 : (W u) u + (W u) v < 0
    have := discrim_le_zero (a := W u u) (b := 2 * W u v) (c := W v v) fun t => by
      --> t : ℝ  ⊢ 0 ≤ (W u) u * (t * t) + 2 * (W u) v * t + (W v) v
      have := pos (t • u + v)
      --> this : 0 ≤ (W (t • u + v)) (t • u + v)
      simp only [map_add, map_smul, LinearMap.add_apply, LinearMap.smul_apply, smul_eq_mul, symm v u] at this
      --> this : 0 ≤ t * (t * (W u) u + (W u) v) + (t * (W u) v + (W v) v)
      linarith
    --> this : discrim ((W u) u) (2 * (W u) v) ((W v) v) ≤ 0
    rw [discrim, h5] at this
    --> this : (2 * (W u) v) ^ 2 - 4 * 0 * (W v) v ≤ 0
    nlinarith
  obtain ⟨p, h1, h2, h3⟩ := exists_projection hG ψ
  --> p : V;  h1 : innerProjection W g ψ = (W p) ψ;  h2 : (W p) p = (W p) ψ
  --> h3 : ∀ (x : Fin n → ℝ), (W (∑ i, x i • g i)) p = (W (∑ i, x i • g i)) ψ
  obtain ⟨z, hz, h⟩ := index (Fin.cons ψ f) (Fin.cases hψ hf)
  --> z : Fin (n + 1) → ℝ;  hz : z ≠ 0;  h : 0 ≤ (A (∑ i, z i • Fin.cons ψ f i)) (∑ i, z i • Fin.cons ψ f i)
  obtain ⟨t, x, rfl⟩ : ∃ t x, z = Fin.cons t x := ⟨_, _, (Fin.cons_self_tail z).symm⟩
  simp only [Fin.sum_univ_succ, Fin.cons_zero, Fin.cons_succ] at h
  --> h : 0 ≤ (A (t • ψ + ∑ x_1, x x_1 • f x_1)) (t • ψ + ∑ x_1, x x_1 • f x_1)
  rw [h1, ← h2]
  --> ⊢ 0 ≤ (A ψ) ψ + (W p) p
  by_cases hx : x = 0
  --> hx : x = 0
  · subst hx
    --> hz : Fin.cons t 0 ≠ 0;  h : 0 ≤ (A (t • ψ + ∑ x, 0 x • f x)) (t • ψ + ∑ x, 0 x • f x)
    have ht : t ≠ 0 := by rintro rfl; /-> hz : Fin.cons 0 0 ≠ 0;  h : 0 ≤ (A (0 • ψ + ∑ x, 0 x • f x)) (0 • ψ + ∑ x, 0 x • f x)  ⊢ False -/ exact hz (funext (Fin.cases rfl fun _ => rfl))
    simp at h
    --> h : 0 ≤ t * (t * (A ψ) ψ)
    have : 0 ≤ A ψ ψ := by by_contra! h'; /-> h' : (A ψ) ψ < 0  ⊢ False -/ nlinarith [mul_self_pos.2 ht]
    linarith [pos p]
  --> hx : ¬x = 0
  · have h4 := hn x hx
    --> h4 : (W (∑ i, x i • g i)) (∑ i, x i • g i) + (A (∑ i, x i • f i)) (∑ i, x i • f i) < 0
    have h5 := (h3 x).trans (hc x ψ)
    --> h5 : (W (∑ i, x i • g i)) p = (A (∑ i, x i • f i)) ψ
    generalize ∑ j, x j • g j = u at h4 h5
    --> u : V;  h4 : (W u) u + (A (∑ i, x i • f i)) (∑ i, x i • f i) < 0
    --> h5 : (W u) p = (A (∑ i, x i • f i)) ψ
    generalize ∑ j, x j • f j = v at h4 h5 h
    --> v : V;  h4 : (W u) u + (A v) v < 0;  h5 : (W u) p = (A v) ψ;  h : 0 ≤ (A (t • ψ + v)) (t • ψ + v)
    have h6 := pos (t • p - u)
    --> h6 : 0 ≤ (W (t • p - u)) (t • p - u)
    simp only [map_add, map_sub, map_smul, LinearMap.add_apply, LinearMap.sub_apply, LinearMap.smul_apply,
      smul_eq_mul, symm p u, symmA ψ v, h5] at h h6
    --> h : 0 ≤ t * (t * (A ψ) ψ + (A v) ψ) + (t * (A v) ψ + (A v) v)
    --> h6 : 0 ≤ t * (t * (W p) p - (A v) ψ) - (t * (A v) ψ - (W u) u)
    by_contra! h'
    --> h' : (A ψ) ψ + (W p) p < 0  ⊢ False
    nlinarith [mul_nonneg (mul_self_nonneg t) (neg_nonneg.2 h'.le)]

end Lowdin

/-! ## Functions on ℝ⁴, and convergent sequences of them, that are dominated by a Gaussian -/
noncomputable section
namespace Dot
open Filter Topology

abbrev R4 := Fin 4 → ℝ

def D (a : Fin 4) (f : R4 → ℝ) (w : R4) : ℝ := fderiv ℝ f w (Pi.single a 1)

section
variable {f g : R4 → ℝ} {a : Fin 4}
lemma D_add (hf : Differentiable ℝ f) (hg : Differentiable ℝ g) :
    D a (fun w => f w + g w) = fun w => D a f w + D a g w := by
  ext w; /-> w : R4  ⊢ D a (fun w => f w + g w) w = D a f w + D a g w -/ simp [D, fderiv_fun_add (hf w) (hg w)]
lemma D_mul (hf : Differentiable ℝ f) (hg : Differentiable ℝ g) :
    D a (fun w => f w * g w) = fun w => D a f w * g w + f w * D a g w := by
  ext w; simp [D, fderiv_fun_mul (hf w) (hg w)]; /-> w : R4  ⊢ f w * (fderiv ℝ g w) (Pi.single a 1) + g w * (fderiv ℝ f w) (Pi.single a 1) = (fderiv ℝ f w) (Pi.single a 1) * g w + f w * (fderiv ℝ g w) (Pi.single a 1) -/ ring
lemma D_const (c : ℝ) : D a (fun _ => c) = fun _ => 0 := by ext w; /-> w : R4  ⊢ D a (fun x => c) w = 0 -/ simp [D]
lemma D_smul (c : ℝ) (hg : Differentiable ℝ g) : D a (fun w => c * g w) = fun w => c * D a g w := by
  simp [D_mul (differentiable_const c) hg, D_const]
lemma D_coord (b : Fin 4) : D a (fun w => w b) = fun _ => if b = a then 1 else 0 := by
  ext w; /-> w : R4  ⊢ D a (fun w => w b) w = if b = a then 1 else 0 -/ simp [D, (hasFDerivAt_apply (𝕜 := ℝ) b w).fderiv, Pi.single_apply]
lemma D_comp {φ φ' : ℝ → ℝ} (hf : Differentiable ℝ f) (h : ∀ w, HasDerivAt φ (φ' (f w)) (f w)) :
    D a (fun w => φ (f w)) = fun w => φ' (f w) * D a f w := by
  ext w
  --> w : R4  ⊢ D a (fun w => φ (f w)) w = φ' (f w) * D a f w
  have := ((h w).comp_hasFDerivAt w (hf w).hasFDerivAt).fderiv
  --> this : fderiv ℝ (φ ∘ f) w = φ' (f w) • fderiv ℝ f w
  simp only [Function.comp_def] at this
  --> this : fderiv ℝ (fun x => φ (f x)) w = φ' (f w) • fderiv ℝ f w
  simp [D, this]
lemma D_smooth (hf : ContDiff ℝ (⊤ : ℕ∞) f) : ContDiff ℝ (⊤ : ℕ∞) (D a f) :=
  (hf.fderiv_right (by simp)).clm_apply contDiff_const
end

def gauss (w : R4) : ℝ := Real.exp (-(∑ a, w a ^ 2) / 4)

lemma gauss_pos (w) : 0 < gauss w := Real.exp_pos _
lemma norm_sq_le (w : R4) : ‖w‖ ^ 2 ≤ ∑ a, w a ^ 2 := by
  rw [← Real.le_sqrt (norm_nonneg _) (by positivity)]
  --> ⊢ ‖w‖ ≤ √(∑ a, w a ^ 2)
  exact (pi_norm_le_iff_of_nonneg (Real.sqrt_nonneg _)).2 fun a =>
    Real.abs_le_sqrt (Finset.single_le_sum (f := fun a => w a ^ 2) (fun _ _ => sq_nonneg _) (Finset.mem_univ a))

/-- `u` converges to `f`, below an exponential times the `m`th power of the Gaussian. -/
structure Bd (m : ℕ) (u : ℕ → R4 → ℝ) (f : R4 → ℝ) : Prop where
  cont : ∀ k, Continuous (u k)
  bound : ∃ N : ℝ, 0 ≤ N ∧ ∀ k w, |u k w| ≤ Real.exp (N * (1 + ‖w‖)) * gauss w ^ m
  lim : ∀ w, Tendsto (fun k => u k w) atTop (𝓝 (f w))

/-- The same holds for the first derivatives too. -/
structure Bd1 (m : ℕ) (u : ℕ → R4 → ℝ) (f : R4 → ℝ) : Prop where
  diff : ∀ k, Differentiable ℝ (u k)
  diff' : Differentiable ℝ f
  bd : Bd m u f
  der : ∀ a, Bd m (fun k => D a (u k)) (D a f)

abbrev Dec (m : ℕ) (f : R4 → ℝ) := Bd m (fun _ => f) f
abbrev Dec1 (m : ℕ) (f : R4 → ℝ) := Bd1 m (fun _ => f) f

section
variable {m n : ℕ} {u v : ℕ → R4 → ℝ} {f g : R4 → ℝ}

lemma Bd.congr (h : Bd m u f) (h1 : ∀ k w, v k w = u k w) (h2 : ∀ w, g w = f w) : Bd m v g := by
  rwa [funext₂ h1, funext h2]
lemma Bd1.congr (h : Bd1 m u f) (h1 : ∀ k w, v k w = u k w) (h2 : ∀ w, g w = f w) : Bd1 m v g := by
  rwa [funext₂ h1, funext h2]

lemma Bd.of_le (C : ℝ) (hc : ∀ k, Continuous (u k)) (hb : ∀ k w, |u k w| ≤ C * (1 + ‖w‖) * gauss w ^ m)
    (hl : ∀ w, Tendsto (fun k => u k w) atTop (𝓝 (f w))) : Bd m u f := by
  refine ⟨hc, ⟨|C|, abs_nonneg _, fun k w => (hb k w).trans ?_⟩, hl⟩
  --> k : ℕ;  w : R4  ⊢ C * (1 + ‖w‖) * gauss w ^ m ≤ Real.exp (|C| * (1 + ‖w‖)) * gauss w ^ m
  have := gauss_pos w
  --> this : 0 < gauss w
  gcongr
  --> ⊢ C * (1 + ‖w‖) ≤ Real.exp (|C| * (1 + ‖w‖))
  nlinarith [Real.add_one_le_exp (|C| * (1 + ‖w‖)), le_abs_self C, norm_nonneg w]

lemma Bd.of_bounded (C : ℝ) (hc : ∀ k, Continuous (u k)) (hb : ∀ k w, |u k w| ≤ C)
    (hl : ∀ w, Tendsto (fun k => u k w) atTop (𝓝 (f w))) : Bd 0 u f :=
  .of_le C hc (fun k w => by nlinarith [hb k w, abs_nonneg (u k w), norm_nonneg w]) hl

lemma Bd.const (c : ℝ) : Dec 0 fun _ => c :=
  .of_bounded |c| (fun _ => continuous_const) (fun _ _ => le_rfl) fun _ => tendsto_const_nhds

lemma Bd.coord (a : Fin 4) : Dec 0 fun w => w a :=
  .of_le 1 (fun _ => continuous_apply a) (fun _ w => by have := norm_le_pi_norm w a; simp at *; /-> this : |w a| ≤ ‖w‖  ⊢ |w a| ≤ 1 + ‖w‖ -/ linarith)
    fun _ => tendsto_const_nhds

lemma Bd.add (h : Bd m u f) (h' : Bd m v g) : Bd m (fun k w => u k w + v k w) fun w => f w + g w := by
  obtain ⟨N, hN, b⟩ := h.bound
  --> N : ℝ;  hN : 0 ≤ N;  b : ∀ (k : ℕ) (w : R4), |u k w| ≤ Real.exp (N * (1 + ‖w‖)) * gauss w ^ m
  obtain ⟨M, hM, b'⟩ := h'.bound
  --> M : ℝ;  hM : 0 ≤ M;  b' : ∀ (k : ℕ) (w : R4), |v k w| ≤ Real.exp (M * (1 + ‖w‖)) * gauss w ^ m
  refine ⟨fun k => (h.cont k).add (h'.cont k), ⟨N + M + 1, by positivity, fun k w => ?_⟩, fun w => (h.lim w).add (h'.lim w)⟩
  --> k : ℕ;  w : R4  ⊢ |u k w + v k w| ≤ Real.exp ((N + M + 1) * (1 + ‖w‖)) * gauss w ^ m
  refine (abs_add_le _ _).trans ((add_le_add (b k w) (b' k w)).trans ?_)
  --> ⊢ Real.exp (N * (1 + ‖w‖)) * gauss w ^ m + Real.exp (M * (1 + ‖w‖)) * gauss w ^ m ≤ …
  have := gauss_pos w
  --> this : 0 < gauss w
  rw [← add_mul]
  --> ⊢ (Real.exp (N * (1 + ‖w‖)) + Real.exp (M * (1 + ‖w‖))) * gauss w ^ m ≤ …
  gcongr
  --> ⊢ Real.exp (N * (1 + ‖w‖)) + Real.exp (M * (1 + ‖w‖)) ≤ Real.exp ((N + M + 1) * (1 + ‖w‖))
  have h1 : 1 ≤ Real.exp (N * (1 + ‖w‖)) := Real.one_le_exp (by positivity)
  have h2 : 1 ≤ Real.exp (M * (1 + ‖w‖)) := Real.one_le_exp (by positivity)
  have h3 : 2 ≤ Real.exp (1 + ‖w‖) := by linarith [Real.add_one_le_exp (1 + ‖w‖), norm_nonneg w]
  rw [add_mul, add_mul, one_mul, Real.exp_add _ (1 + ‖w‖), Real.exp_add (N * _)]
  --> ⊢ … ≤ Real.exp (N * (1 + ‖w‖)) * Real.exp (M * (1 + ‖w‖)) * Real.exp (1 + ‖w‖)
  exact le_trans (by nlinarith) (mul_le_mul_of_nonneg_left h3 (by positivity))

lemma Bd.mul (h : Bd m u f) (h' : Bd n v g) : Bd (m + n) (fun k w => u k w * v k w) fun w => f w * g w := by
  obtain ⟨N, hN, b⟩ := h.bound
  --> N : ℝ;  hN : 0 ≤ N;  b : ∀ (k : ℕ) (w : R4), |u k w| ≤ Real.exp (N * (1 + ‖w‖)) * gauss w ^ m
  obtain ⟨M, hM, b'⟩ := h'.bound
  --> M : ℝ;  hM : 0 ≤ M;  b' : ∀ (k : ℕ) (w : R4), |v k w| ≤ Real.exp (M * (1 + ‖w‖)) * gauss w ^ n
  refine ⟨fun k => (h.cont k).mul (h'.cont k), ⟨N + M, by positivity, fun k w => ?_⟩, fun w => (h.lim w).mul (h'.lim w)⟩
  --> k : ℕ;  w : R4  ⊢ |u k w * v k w| ≤ Real.exp ((N + M) * (1 + ‖w‖)) * gauss w ^ (m + n)
  rw [abs_mul, add_mul, Real.exp_add]
  --> ⊢ |u k w| * |v k w| ≤ Real.exp (N * (1 + ‖w‖)) * Real.exp (M * (1 + ‖w‖)) * gauss w ^ (m + n)
  exact (mul_le_mul (b k w) (b' k w) (abs_nonneg _) ((abs_nonneg _).trans (b k w))).trans (le_of_eq (by ring))

lemma Bd.mul0 (h : Bd 0 u f) (h' : Bd n v g) : Bd n (fun k w => u k w * v k w) fun w => f w * g w := by
  simpa using h.mul h'

lemma integrable_bound (N : ℝ) : Integrable fun w : R4 => Real.exp (N * (1 + ‖w‖)) * gauss w ^ 2 := by
  have h : Integrable fun w : R4 => ∏ a, Real.exp (-(1 / 4) * w a ^ 2) :=
    Integrable.fintype_prod (f := fun _ x => Real.exp (-(1 / 4) * x ^ 2)) fun _ => integrable_exp_neg_mul_sq (by norm_num)
  refine (h.const_mul (Real.exp (N + N ^ 2))).mono' (by unfold gauss; fun_prop) (.of_forall fun w => ?_)
  --> w : R4
  --> ⊢ ‖Real.exp (N * (1 + ‖w‖)) * gauss w ^ 2‖ ≤ Real.exp (N + N ^ 2) * ∏ a, Real.exp (-(1 / 4) * w a ^ 2)
  rw [Real.norm_of_nonneg (by positivity), ← Real.exp_sum, ← Finset.mul_sum, gauss, sq (Real.exp _)]
  --> ⊢ Real.exp (N * (1 + ‖w‖)) * (Real.exp ((-∑ a, w a ^ 2) / 4) * Real.exp ((-∑ a, w a ^ 2) / 4)) ≤ Real.exp (N + N ^ 2) * Real.exp (-(1 / 4) * ∑ i, w i ^ 2)
  simp only [← Real.exp_add, Real.exp_le_exp]
  --> ⊢ N * (1 + ‖w‖) + ((-∑ a, w a ^ 2) / 4 + (-∑ a, w a ^ 2) / 4) ≤ N + N ^ 2 + -(1 / 4) * ∑ a, w a ^ 2
  nlinarith [norm_sq_le w, sq_nonneg (‖w‖ - 2 * N)]

lemma Bd.integrable (h : Dec 2 f) : Integrable f := by
  obtain ⟨N, -, b⟩ := h.bound
  --> N : ℝ;  b : ∀ (k : ℕ) (w : R4), |f w| ≤ Real.exp (N * (1 + ‖w‖)) * gauss w ^ 2
  exact (integrable_bound N).mono' (h.cont 0).aestronglyMeasurable (.of_forall (b 0))

lemma Bd.tendsto (h : Bd 2 u f) : Tendsto (fun k => ∫ w, u k w) atTop (𝓝 (∫ w, f w)) := by
  obtain ⟨N, -, b⟩ := h.bound
  --> N : ℝ;  b : ∀ (k : ℕ) (w : R4), |u k w| ≤ Real.exp (N * (1 + ‖w‖)) * gauss w ^ 2
  exact tendsto_integral_of_dominated_convergence _ (fun k => (h.cont k).aestronglyMeasurable) (integrable_bound N)
    (fun k => .of_forall (b k)) (.of_forall h.lim)

lemma Bd.int (h : Dec 1 f) (h' : Dec 1 g) : Integrable fun w => f w * g w := (h.mul h').integrable

lemma Bd.memLp (h : Dec 1 f) : MemLp f 2 :=
  (memLp_two_iff_integrable_sq (h.cont 0).aestronglyMeasurable).2 (by simpa only [sq] using h.int h)

lemma Bd.compact (hc : Continuous f) (hs : HasCompactSupport f) : Dec 1 f := by
  have hg : Continuous fun w => (gauss w)⁻¹ := Continuous.inv₀ (by unfold gauss; fun_prop) fun w => (gauss_pos w).ne'
  obtain ⟨C, hC⟩ := (hc.mul hg).bounded_above_of_compact_support hs.mul_right
  --> C : ℝ;  hC : ∀ (x : R4), ‖(f * fun w => (gauss w)⁻¹) x‖ ≤ C
  refine .of_le C (fun _ => hc) (fun _ w => ?_) fun _ => tendsto_const_nhds
  --> x✝ : ℕ;  w : R4  ⊢ |f w| ≤ C * (1 + ‖w‖) * gauss w ^ 1
  have h0 := (norm_nonneg _).trans (hC w)
  --> h0 : 0 ≤ C
  have h1 : |f w| * (gauss w)⁻¹ ≤ C := by simpa [abs_of_pos (gauss_pos w)] using hC w
  rw [pow_one, ← mul_inv_le_iff₀ (gauss_pos w)]
  --> ⊢ |f w| * (gauss w)⁻¹ ≤ C * (1 + ‖w‖)
  nlinarith [norm_nonneg w]

lemma Bd1.compact (hc : ContDiff ℝ (⊤ : ℕ∞) f) (hs : HasCompactSupport f) : Dec1 1 f :=
  ⟨fun _ => hc.differentiable (by simp), hc.differentiable (by simp), .compact hc.continuous hs,
    fun _ => .compact (D_smooth hc).continuous (hs.fderiv_apply ℝ _)⟩

lemma Bd1.consts {c : ℕ → ℝ} {l : ℝ} (h : Bd 0 (fun k _ => c k) fun _ => l) : Bd1 0 (fun k _ => c k) fun _ => l :=
  ⟨fun _ => differentiable_const _, differentiable_const _, h, fun a => by simpa only [D_const] using Bd.const 0⟩

lemma Bd1.const (c : ℝ) : Dec1 0 fun _ => c := .consts (.const c)

lemma Bd1.coord (b : Fin 4) : Dec1 0 fun w => w b :=
  ⟨fun _ => by fun_prop, by fun_prop, .coord b, fun a => by simpa only [D_coord] using Bd.const _⟩

lemma Bd1.add (h : Bd1 m u f) (h' : Bd1 m v g) : Bd1 m (fun k w => u k w + v k w) fun w => f w + g w :=
  ⟨fun k => (h.diff k).add (h'.diff k), h.diff'.add h'.diff', h.bd.add h'.bd, fun a => by
    --> ⊢ Bd m (fun k => D a fun w => u k w + v k w) (D a fun w => f w + g w)
    simpa only [D_add h.diff' h'.diff', D_add (h.diff _) (h'.diff _)] using (h.der a).add (h'.der a)⟩

lemma Bd1.mul (h : Bd1 0 u f) (h' : Bd1 m v g) : Bd1 m (fun k w => u k w * v k w) fun w => f w * g w :=
  ⟨fun k => (h.diff k).mul (h'.diff k), h.diff'.mul h'.diff', h.bd.mul0 h'.bd, fun a => by
    --> ⊢ Bd m (fun k => D a fun w => u k w * v k w) (D a fun w => f w * g w)
    simpa only [D_mul h.diff' h'.diff', D_mul (h.diff _) (h'.diff _)] using ((h.der a).mul0 h'.bd).add (h.bd.mul0 (h'.der a))⟩

lemma Bd1.comp {φ : ℝ → ℝ} (h : Bd1 0 u f) (hφ : ContDiff ℝ 1 φ) (C C' : ℝ) (h0 : ∀ k w, |φ (u k w)| ≤ C)
    (h1 : ∀ k w, |deriv φ (u k w)| ≤ C') : Bd1 0 (fun k w => φ (u k w)) fun w => φ (f w) := by
  have hd := hφ.differentiable (by simp)
  --> hd : Differentiable ℝ φ
  have key {χ : ℝ → ℝ} (hχ : Continuous χ) (C) (hb : ∀ k w, |χ (u k w)| ≤ C) : Bd 0 (fun k w => χ (u k w)) fun w => χ (f w) :=
    .of_bounded C (fun k => hχ.comp (h.bd.cont k)) hb fun w => (hχ.tendsto _).comp (h.bd.lim w)
  refine ⟨fun k => hd.comp (h.diff k), hd.comp h.diff', key hφ.continuous C h0, fun a => ?_⟩
  --> a : Fin 4  ⊢ Bd 0 (fun k => D a fun w => φ (u k w)) (D a fun w => φ (f w))
  exact ((key (hφ.continuous_deriv le_rfl) C' h1).mul0 (h.der a)).congr
    (fun k => congrFun (D_comp (h.diff k) fun _ => (hd _).hasDerivAt)) (congrFun (D_comp h.diff' fun _ => (hd _).hasDerivAt))

/-- Polynomials, among others. -/
def Slow (f : R4 → ℝ) : Prop := Dec1 0 f

lemma Slow.dec (h : Slow f) : Dec1 0 f := h
lemma Slow.const (c : ℝ) : Slow fun _ => c := Bd1.const c
lemma Slow.coord (a : Fin 4) : Slow fun w => w a := Bd1.coord a
lemma Slow.add (h : Slow f) (h' : Slow g) : Slow fun w => f w + g w := Bd1.add h h'
lemma Slow.mul (h : Slow f) (h' : Slow g) : Slow fun w => f w * g w := Bd1.mul h h'
lemma Slow.sub (h : Slow f) (h' : Slow g) : Slow fun w => f w - g w := by
  simpa [sub_eq_add_neg] using h.add ((Slow.const (-1)).mul h')
lemma Slow.div (h : Slow f) (c : ℝ) : Slow fun w => f w / c := h.mul (.const c⁻¹)
lemma Slow.sq (h : Slow f) : Slow fun w => f w ^ 2 := by simpa only [pow_two] using h.mul h
end

macro "slow" : tactic => `(tactic| repeat' with_reducible first
  | exact Slow.const _ | exact Slow.coord _ | apply Slow.add | apply Slow.sub | apply Slow.mul | apply Slow.div | apply Slow.sq)

lemma D_sum_sq (a : Fin 4) : D a (fun w => ∑ b, w b ^ 2) = fun w => 2 * w a := by
  simp (disch := fun_prop) only [Fin.sum_univ_four, pow_two, D_add, D_mul, D_coord]
  --> ⊢ (fun w => ((if 0 = a then 1 else 0) * w 0 + w 0 * if 0 = a then 1 else 0) + ((if 1 = a then 1 else 0) * w 1 + w 1 * if 1 = a then 1 else 0) + ((if 2 = a then 1 else 0) * w 2 + w 2 * if 2 = a then 1 else 0) + ((if 3 = a then 1 else 0) * w 3 + w 3 * if 3 = a then 1 else 0)) = fun w => 2 * w a
  fin_cases a <;> simp [two_mul]

lemma dec_gauss : Dec1 1 gauss := by
  have hd : Differentiable ℝ gauss := by unfold gauss; /-> ⊢ Differentiable ℝ fun w => Real.exp ((-∑ a, w a ^ 2) / 4) -/ fun_prop
  have h : Dec 1 gauss := ⟨fun _ => hd.continuous, ⟨0, le_rfl, fun _ w => by simp [abs_of_pos (gauss_pos w)]⟩, fun _ => tendsto_const_nhds⟩
  refine ⟨fun _ => hd, hd, h, fun a => ?_⟩
  --> a : Fin 4  ⊢ Bd 1 (fun k => D a gauss) (D a gauss)
  have e (w) : D a gauss w = -1 / 2 * w a * gauss w := by
    unfold gauss
    --> ⊢ D a (fun w => Real.exp ((-∑ a, w a ^ 2) / 4)) w = -1 / 2 * w a * Real.exp ((-∑ a, w a ^ 2) / 4)
    rw [D_comp (f := fun w => ∑ b, w b ^ 2) (φ := fun x => Real.exp (-x / 4)) (φ' := fun x => Real.exp (-x / 4) * (-1 / 4))
      (by fun_prop) fun _ => ((hasDerivAt_neg' _).div_const 4).exp, D_sum_sq]
    --> ⊢ (fun w => Real.exp ((-∑ b, w b ^ 2) / 4) * (-1 / 4) * (fun w => 2 * w a) w) w = …
    ring
  exact (((Bd.const _).mul0 (.coord a)).mul0 h).congr (fun _ => e) e

lemma by_parts {f g : R4 → ℝ} (hf : Dec1 1 f) (hg : Dec1 1 g) (a : Fin 4) :
    ∫ w, f w * D a g w = -∫ w, D a f w * g w :=
  integral_mul_fderiv_eq_neg_fderiv_mul_of_integrable ((hf.der a).int hg.bd) (hf.bd.int (hg.der a)) (hf.bd.int hg.bd)
    (fun w _ => hf.diff' w) fun w _ => hg.diff' w

end Dot
end

/-! ## Hermite functions on ℝ⁴: ladder relations, orthogonality and completeness -/
noncomputable section
namespace Dot
open Filter Topology Function

def He : ℕ → ℝ → ℝ
  | 0, _ => 1
  | 1, t => t
  | n + 2, t => t * He (n + 1) t - (n + 1) * He n t

lemma He_succ (n t) : He (n + 1) t = t * He n t - n * He (n - 1) t := by cases n <;> simp [He]

lemma He_deriv (n t) : HasDerivAt (He n) (n * He (n - 1) t) t := by
  induction n using Nat.twoStepInduction with
  --> ⊢ HasDerivAt (He 0) (↑0 * He (0 - 1) t) t
  | zero => exact (hasDerivAt_const t (1 : ℝ)).congr_deriv (by simp)
  --> ⊢ HasDerivAt (He 1) (↑1 * He (1 - 1) t) t
  | one => exact (hasDerivAt_id' t).congr_deriv (by simp [He])
  | more n h0 h1 =>
    --> h0 : HasDerivAt (He n) (↑n * He (n - 1) t) t
    --> h1 : HasDerivAt (He (n + 1)) (↑(n + 1) * He (n + 1 - 1) t) t
    --> ⊢ HasDerivAt (He (n + 2)) (↑(n + 2) * He (n + 2 - 1) t) t
    refine (((hasDerivAt_id' t).mul h1).sub (h0.const_mul ((n : ℝ) + 1))).congr_deriv ?_
    --> ⊢ 1 * He (n + 1) t + t * (↑(n + 1) * He (n + 1 - 1) t) - (↑n + 1) * (↑n * He (n - 1) t) = ↑(n + 2) * He (n + 2 - 1) t
    simp [He_succ n]; /-> ⊢ t * He n t - ↑n * He (n - 1) t + t * ((↑n + 1) * He n t) - (↑n + 1) * (↑n * He (n - 1) t) = (↑n + 2) * (t * He n t - ↑n * He (n - 1) t) -/ ring

def herm (n : ℕ) (t : ℝ) : ℝ := He n t * Real.exp (-t ^ 2 / 4)

lemma herm_mul (n t) : t * herm n t = herm (n + 1) t + n * herm (n - 1) t := by simp only [herm, He_succ]; /-> ⊢ t * (He n t * Real.exp (-t ^ 2 / 4)) = (t * He n t - ↑n * He (n - 1) t) * Real.exp (-t ^ 2 / 4) + ↑n * (He (n - 1) t * Real.exp (-t ^ 2 / 4)) -/ ring

lemma herm_deriv (n t) : HasDerivAt (herm n) (t / 2 * herm n t - herm (n + 1) t) t := by
  refine ((He_deriv n t).mul ((hasDerivAt_pow 2 t).fun_neg.div_const 4).exp).congr_deriv ?_
  --> ⊢ ↑n * He (n - 1) t * Real.exp (-t ^ 2 / 4) + He n t * (Real.exp (-t ^ 2 / 4) * (-(↑2 * t ^ (2 - 1)) / 4)) = t / 2 * herm n t - herm (n + 1) t
  simp [herm, He_succ]; /-> ⊢ … + He n t * (Real.exp (-t ^ 2 / 4) * (-(2 * t) / 4)) = t / 2 * (He n t * Real.exp (-t ^ 2 / 4)) - (t * He n t - ↑n * He (n - 1) t) * Real.exp (-t ^ 2 / 4) -/ ring

lemma herm_memLp (n k : ℕ) : MemLp (fun t => t ^ k * herm n t) 2 := by
  induction n using Nat.strong_induction_on generalizing k with | _ n ih =>
  --> ih : ∀ m < n, ∀ (k : ℕ), MemLp (fun t => t ^ k * herm m t) 2 volume
  cases n with
  | zero =>
    --> ih : ∀ m < 0, ∀ (k : ℕ), MemLp (fun t => t ^ k * herm m t) 2 volume
    --> ⊢ MemLp (fun t => t ^ k * herm 0 t) 2 volume
    simp only [herm, He]
    --> ⊢ MemLp (fun t => t ^ k * (1 * Real.exp (-t ^ 2 / 4))) 2 volume
    refine (memLp_two_iff_integrable_sq (by fun_prop)).2 ?_
    --> ⊢ Integrable (fun x => (x ^ k * (1 * Real.exp (-x ^ 2 / 4))) ^ 2) volume
    refine (integrable_rpow_mul_exp_neg_mul_sq (b := 1 / 2) (by norm_num) (s := (2 * k : ℕ))
      (neg_one_lt_zero.trans_le (Nat.cast_nonneg _))).congr (.of_forall fun t => ?_)
    --> t : ℝ  ⊢ (fun x => x ^ ↑(2 * k) * Real.exp (-(1 / 2) * x ^ 2)) t = … t
    simp only [Real.rpow_natCast, one_mul, mul_pow, ← Real.exp_nat_mul]
    --> ⊢ t ^ (2 * k) * Real.exp (-(1 / 2) * t ^ 2) = (t ^ k) ^ 2 * Real.exp (↑2 * (-t ^ 2 / 4))
    ring_nf
  | succ n =>
    --> ih : ∀ m < n + 1, ∀ (k : ℕ), MemLp (fun t => t ^ k * herm m t) 2 volume
    --> ⊢ MemLp (fun t => t ^ k * herm (n + 1) t) 2 volume
    convert (ih n (by omega) (k + 1)).sub ((ih (n - 1) (by omega) k).const_mul n) using 1
    --> ⊢ (fun t => t ^ k * herm (n + 1) t) = (fun t => t ^ (k + 1) * herm n t) - fun x => ↑n * (x ^ k * herm (n - 1) x)
    ext t; simp [herm, He_succ]; /-> t : ℝ  ⊢ t ^ k * ((t * He n t - ↑n * He (n - 1) t) * Real.exp (-t ^ 2 / 4)) = t ^ (k + 1) * (He n t * Real.exp (-t ^ 2 / 4)) - ↑n * (t ^ k * (He (n - 1) t * Real.exp (-t ^ 2 / 4))) -/ ring

lemma herm_int (m n) : Integrable fun t => herm m t * herm n t := by
  simpa [Pi.mul_def] using (herm_memLp m 0).integrable_mul (herm_memLp n 0)

lemma herm_step (m n) : ∫ t, herm m t * herm (n + 1) t = m * ∫ t, herm (m - 1) t * herm n t := by
  have := integral_eq_zero_of_hasDerivAt_of_integrable (f := fun t => herm m t * herm n t)
    (f' := fun t => m * (herm (m - 1) t * herm n t) - herm m t * herm (n + 1) t)
    (fun t => ((herm_deriv m t).mul (herm_deriv n t)).congr_deriv (by linear_combination herm n t * herm_mul m t))
    (((herm_int _ _).const_mul _).sub (herm_int _ _)) (herm_int _ _)
  --> this : ∫ (x : ℝ), ↑m * (herm (m - 1) x * herm n x) - herm m x * herm (n + 1) x = 0
  rw [integral_sub ((herm_int _ _).const_mul _) (herm_int _ _), integral_const_mul] at this
  --> this : (↑m * ∫ (a : ℝ), herm (m - 1) a * herm n a) - ∫ (a : ℝ), herm m a * herm (n + 1) a = 0
  linarith

def root : ℝ := √(Real.pi / (1 / 2))
lemma root_pos : 0 < root := by unfold root; /-> ⊢ 0 < √(Real.pi / (1 / 2)) -/ positivity

lemma herm_orth (m n) : ∫ t, herm m t * herm n t = if m = n then root * m.factorial else 0 := by
  induction n generalizing m with
  | zero =>
    --> ⊢ ∫ (t : ℝ), herm m t * herm 0 t = if m = 0 then root * ↑m.factorial else 0
    cases m with
    | zero =>
      --> ⊢ ∫ (t : ℝ), herm 0 t * herm 0 t = if 0 = 0 then root * ↑(Nat.factorial 0) else 0
      simp only [herm, He, root, ← integral_gaussian, one_mul, ← Real.exp_add, if_true, Nat.factorial_zero, Nat.cast_one, mul_one]
      --> ⊢ ∫ (t : ℝ), Real.exp (-t ^ 2 / 4 + -t ^ 2 / 4) = ∫ (x : ℝ), Real.exp (-(1 / 2) * x ^ 2)
      congr 1; ext t; /-> t : ℝ  ⊢ Real.exp (-t ^ 2 / 4 + -t ^ 2 / 4) = Real.exp (-(1 / 2) * t ^ 2) -/ ring_nf
    --> ⊢ ∫ (t : ℝ), herm (m + 1) t * herm 0 t = if m + 1 = 0 then root * ↑(m + 1).factorial else 0
    | succ m => simp [mul_comm (herm (m + 1) _), herm_step]
  | succ n ih =>
    --> ih : ∀ (m : ℕ), ∫ (t : ℝ), herm m t * herm n t = if m = n then root * ↑m.factorial else 0
    --> ⊢ ∫ (t : ℝ), herm m t * herm (n + 1) t = if m = n + 1 then root * ↑m.factorial else 0
    rw [herm_step, ih]
    --> ⊢ (↑m * if m - 1 = n then root * ↑(m - 1).factorial else 0) = if m = n + 1 then root * ↑m.factorial else 0
    cases m with
    --> ⊢ (↑0 * if 0 - 1 = n then root * ↑(0 - 1).factorial else 0) = if 0 = n + 1 then root * ↑(Nat.factorial 0) else 0
    | zero => simp
    --> ⊢ (↑(m + 1) * if m + 1 - 1 = n then root * ↑(m + 1 - 1).factorial else 0) = if m + 1 = n + 1 then root * ↑(m + 1).factorial else 0
    | succ m => by_cases h : m = n <;> simp [h, Nat.factorial_succ]; /-> h : m = n  ⊢ (↑n + 1) * (root * ↑n.factorial) = root * ((↑n + 1) * ↑n.factorial) -/ ring

abbrev N4 := Fin 4 → ℕ
def Φ (n : N4) (w : R4) : ℝ := ∏ a, herm (n a) (w a)
def up (n : N4) (a : Fin 4) : N4 := update n a (n a + 1)
def dn (n : N4) (a : Fin 4) : N4 := update n a (n a - 1)
def nrm (n : N4) : ℝ := ∏ a, root * (n a).factorial

lemma nrm_pos (n) : 0 < nrm n := Finset.prod_pos fun _ _ => by have := root_pos; /-> this : 0 < root  ⊢ 0 < root * ↑(n x✝¹).factorial -/ positivity
@[simp] lemma dn_up (n a) : dn (up n a) a = n := by simp [dn, up]
@[simp] lemma up_self (n a) : up n a a = n a + 1 := by simp [up]

lemma prod_update (F : Fin 4 → ℕ → ℝ) (n : N4) (a) :
    ∃ c, ∏ b, F b (n b) = F a (n a) * c ∧ ∀ m, ∏ b, F b (update n a m b) = F a m * c :=
  ⟨_, (Finset.mul_prod_erase _ (fun b => F b (n b)) (Finset.mem_univ a)).symm, fun m => by
    --> ⊢ ∏ b, F b (update n a m b) = F a m * ∏ x ∈ Finset.univ.erase a, F x (n x)
    rw [← Finset.mul_prod_erase _ _ (Finset.mem_univ a), update_self]
    --> ⊢ F a m * ∏ x ∈ Finset.univ.erase a, F x (update n a m x) = F a m * ∏ x ∈ Finset.univ.erase a, F x (n x)
    exact congrArg _ (Finset.prod_congr rfl fun b hb => by rw [update_of_ne (Finset.ne_of_mem_erase hb)])⟩

lemma nrm_up (n a) : nrm (up n a) = (n a + 1) * nrm n := by
  obtain ⟨c, h, h'⟩ := prod_update (fun _ m => root * m.factorial) n a
  --> c : ℝ;  h : ∏ b, root * ↑(n b).factorial = root * ↑(n a).factorial * c
  --> h' : ∀ (m : ℕ), ∏ b, root * ↑(update n a m b).factorial = root * ↑m.factorial * c
  simp only [nrm, up, h, h', Nat.factorial_succ]; push_cast; /-> ⊢ root * ((↑(n a) + 1) * ↑(n a).factorial) * c = (↑(n a) + 1) * (root * ↑(n a).factorial * c) -/ ring

lemma Φ_mul (n a w) : w a * Φ n w = Φ (up n a) w + n a * Φ (dn n a) w := by
  obtain ⟨c, h, h'⟩ := prod_update (fun b m => herm m (w b)) n a
  --> c : ℝ;  h : ∏ b, herm (n b) (w b) = herm (n a) (w a) * c
  --> h' : ∀ (m : ℕ), ∏ b, herm (update n a m b) (w b) = herm m (w a) * c
  simp only [Φ, up, dn, h, h']
  --> ⊢ w a * (herm (n a) (w a) * c) = herm (n a + 1) (w a) * c + ↑(n a) * (herm (n a - 1) (w a) * c)
  linear_combination c * herm_mul (n a) (w a)

lemma Φ_eq (n w) : Φ n w = He (n 0) (w 0) * He (n 1) (w 1) * (He (n 2) (w 2) * He (n 3) (w 3)) * gauss w := by
  simp only [Φ, herm, gauss, Fin.prod_univ_four, Fin.sum_univ_four, neg_add, add_div, Real.exp_add]; /-> ⊢ He (n 0) (w 0) * Real.exp (-w 0 ^ 2 / 4) * (He (n 1) (w 1) * Real.exp (-w 1 ^ 2 / 4)) * (He (n 2) (w 2) * Real.exp (-w 2 ^ 2 / 4)) * (He (n 3) (w 3) * Real.exp (-w 3 ^ 2 / 4)) = … * (Real.exp (-w 0 ^ 2 / 4) * Real.exp (-w 1 ^ 2 / 4) * Real.exp (-w 2 ^ 2 / 4) * Real.exp (-w 3 ^ 2 / 4)) -/ ring

lemma slow_He (n a) : Slow fun w => He n (w a) := by
  induction n using Nat.twoStepInduction with
  --> ⊢ Slow fun w => He 0 (w a)
  | zero => exact .const 1
  --> ⊢ Slow fun w => He 1 (w a)
  | one => exact .coord a
  --> h0 : Slow fun w => He n (w a);  h1 : Slow fun w => He (n + 1) (w a)  ⊢ Slow fun w => He (n + 2) (w a)
  | more n h0 h1 => exact ((Slow.coord a).mul h1).sub ((Slow.const _).mul h0)

lemma dec_Φ (n) : Dec1 1 (Φ n) :=
  ((((slow_He _ 0).mul (slow_He _ 1)).mul ((slow_He _ 2).mul (slow_He _ 3))).dec.mul dec_gauss).congr (fun _ => Φ_eq n) (Φ_eq n)

@[fun_prop] lemma herm_diff (n) : Differentiable ℝ (herm n) := fun t => (herm_deriv n t).differentiableAt
@[fun_prop] lemma Φ_diff (n) : Differentiable ℝ (Φ n) := (dec_Φ n).diff'

lemma Φ_D (n a) : D a (Φ n) = fun w => 1 / 2 * (w a * Φ n w) + -1 * Φ (up n a) w := by
  have h (m b) := D_comp (a := a) (f := fun w => w b) (φ' := fun t => t / 2 * herm m t - herm (m + 1) t) (by fun_prop)
    fun w => herm_deriv m (w b)
  --> h : ∀ (m : ℕ) (b : Fin 4), (D a fun w => herm m (w b)) = fun w => (w b / 2 * herm m (w b) - herm (m + 1) (w b)) * D a (fun w => w b) w
  unfold Φ
  --> ⊢ (D a fun w => ∏ a, herm (n a) (w a)) = fun w => 1 / 2 * (w a * ∏ a, herm (n a) (w a)) + -1 * ∏ a_1, herm (up n a a_1) (w a_1)
  simp (disch := fun_prop) only [Fin.prod_univ_four, D_mul, h, D_coord]
  ext w
  --> w : R4  ⊢ (long)
  fin_cases a <;> simp [up] <;> ring

lemma dec_DΦ (n a) : Dec1 1 (D a (Φ n)) := by
  rw [Φ_D]
  --> ⊢ Dec1 1 fun w => 1 / 2 * (w a * Φ n w) + -1 * Φ (up n a) w
  exact ((Bd1.const _).mul ((Bd1.coord a).mul (dec_Φ n))).add ((Bd1.const _).mul (dec_Φ _))

lemma Φ_DD (n a w) : D a (D a (Φ n)) w = (w a ^ 2 / 4 - (n a + 1 / 2)) * Φ n w := by
  rw [Φ_D]
  --> ⊢ D a (fun w => 1 / 2 * (w a * Φ n w) + -1 * Φ (up n a) w) w = (w a ^ 2 / 4 - (↑(n a) + 1 / 2)) * Φ n w
  simp (disch := fun_prop) only [D_add, D_mul, D_const, D_coord, Φ_D, if_true]
  --> ⊢ 0 * (w a * Φ n w) + 1 / 2 * (1 * Φ n w + w a * (1 / 2 * (w a * Φ n w) + -1 * Φ (up n a) w)) + (0 * Φ (up n a) w + -1 * (1 / 2 * (w a * Φ (up n a) w) + -1 * Φ (up (up n a) a) w)) = …
  have := Φ_mul (up n a) a w
  --> this : w a * Φ (up n a) w = Φ (up (up n a) a) w + ↑(up n a a) * Φ (dn (up n a) a) w
  simp at this
  --> this : w a * Φ (up n a) w = Φ (up (up n a) a) w + (↑(n a) + 1) * Φ n w
  linear_combination -this

lemma Φ_orth (m n) : ∫ w, Φ m w * Φ n w = if m = n then nrm m else 0 := by
  simp only [Φ, ← Finset.prod_mul_distrib]
  --> ⊢ ∫ (w : R4), ∏ x, herm (m x) (w x) * herm (n x) (w x) = if m = n then nrm m else 0
  rw [integral_fintype_prod_volume_eq_prod fun a t => herm (m a) t * herm (n a) t]
  --> ⊢ ∏ i, ∫ (x : ℝ), herm (m i) x * herm (n i) x = if m = n then nrm m else 0
  simp [herm_orth, Finset.prod_ite_zero, nrm, funext_iff]

/-- A function with exponential moments is determined by its moments. -/
lemma zero_of_moments {h : R4 → ℝ} (hi : ∀ L : R4 →L[ℝ] ℝ, Integrable fun w => Real.exp |L w| * h w)
    (hm : ∀ (L : R4 →L[ℝ] ℝ) (k : ℕ), ∫ w, L w ^ k * h w = 0) : ∀ᵐ w, h w = 0 := by
  have h0 : Integrable h := by simpa using hi 0
  have hF (L : R4 →L[ℝ] ℝ) : ∫ w, h w • Complex.exp (L w * Complex.I) = 0 := by
    have hs (w) : HasSum (fun k : ℕ => |L w| ^ k / k.factorial * |h w|) (Real.exp |L w| * |h w|) := by
      rw [Real.exp_eq_exp_ℝ]; /-> ⊢ HasSum (fun k => |L w| ^ k / ↑k.factorial * |h w|) (NormedSpace.exp |L w| * |h w|) -/ exact (NormedSpace.expSeries_div_hasSum_exp |L w|).mul_right |h w|
    have := hasSum_integral_of_dominated_convergence (μ := volume) (f := fun w => h w • Complex.exp (L w * Complex.I))
      (F := fun (k : ℕ) w => h w • ((L w * Complex.I) ^ k / k.factorial)) (fun k w => |L w| ^ k / k.factorial * |h w|)
      (fun k => h0.1.smul (Continuous.aestronglyMeasurable (by fun_prop))) (fun k => .of_forall fun w => by simp [mul_comm])
      (.of_forall fun w => (hs w).summable) (by simpa [(hs _).tsum_eq] using (hi L).abs)
      (.of_forall fun w => by rw [Complex.exp_eq_exp_ℂ]; /-> w : R4  ⊢ HasSum (fun n => h w • ((↑(L w) * Complex.I) ^ n / ↑n.factorial)) (h w • NormedSpace.exp (↑(L w) * Complex.I)) -/ exact (NormedSpace.expSeries_div_hasSum_exp (L w * Complex.I)).const_smul (h w))
    --> this : HasSum (fun n => ∫ (a : R4), h a • ((↑(L a) * Complex.I) ^ n / ↑n.factorial)) (∫ (a : R4), h a • Complex.exp (↑(L a) * Complex.I))
    have e (k : ℕ) (w) : h w • ((L w * Complex.I) ^ k / k.factorial) = (L w ^ k * h w) • (Complex.I ^ k / k.factorial) := by
      simp; /-> ⊢ ↑(h w) * ((↑(L w) * Complex.I) ^ k / ↑k.factorial) = ↑(L w) ^ k * ↑(h w) * (Complex.I ^ k / ↑k.factorial) -/ ring
    simp only [e, integral_smul_const, hm, zero_smul] at this
    --> this : HasSum (fun n => 0) (∫ (a : R4), h a • Complex.exp (↑(L a) * Complex.I))
    exact this.unique hasSum_zero
  have hc (f : R4 → ℝ) (hf : Integrable f) (L : R4 →L[ℝ] ℝ) :
      charFunDual (volume.withDensity fun w => ENNReal.ofReal (f w)) L = ∫ w, max (f w) 0 • Complex.exp (L w * Complex.I) ∧
      Integrable fun w => max (f w) 0 • Complex.exp (L w * Complex.I) := by
    constructor
    --> ⊢ charFunDual (volume.withDensity fun w => ENNReal.ofReal (f w)) L = ∫ (w : R4), max (f w) 0 • Complex.exp (↑(L w) * Complex.I)
    · rw [charFunDual_apply, integral_withDensity_eq_integral_toReal_smul₀ hf.1.aemeasurable.ennreal_ofReal (by simp)]
      --> ⊢ ∫ (x : R4), (ENNReal.ofReal (f x)).toReal • Complex.exp (↑(L x) * Complex.I) ∂volume = …
      simp only [ENNReal.toReal_ofReal']
    --> ⊢ Integrable (fun w => max (f w) 0 • Complex.exp (↑(L w) * Complex.I)) volume
    · exact hf.pos_part.smul_bdd 1 (Continuous.aestronglyMeasurable (by fun_prop)) (.of_forall fun w => by simp)
  have := isFiniteMeasure_withDensity_ofReal h0.2
  --> this : IsFiniteMeasure (volume.withDensity fun x => ENNReal.ofReal (h x))
  have := isFiniteMeasure_withDensity_ofReal h0.neg.2
  --> this : IsFiniteMeasure (volume.withDensity fun x => ENNReal.ofReal ((-h) x))
  have e : (volume.withDensity fun w => ENNReal.ofReal (h w)) = volume.withDensity fun w => ENNReal.ofReal ((-h) w) := by
    refine Measure.ext_of_charFunDual (funext fun L => ?_)
    --> L : StrongDual ℝ R4
    --> ⊢ charFunDual … L = charFunDual (volume.withDensity fun w => ENNReal.ofReal ((-h) w)) L
    rw [(hc _ h0 L).1, (hc _ h0.neg L).1, ← sub_eq_zero, ← integral_sub (hc _ h0 L).2 (hc _ h0.neg L).2]
    --> ⊢ ∫ (a : R4), max (h a) 0 • Complex.exp (↑(L a) * Complex.I) - max ((-h) a) 0 • Complex.exp (↑(L a) * Complex.I) = 0
    simpa only [← sub_smul, Pi.neg_apply, max_zero_sub_max_neg_zero_eq_self] using hF L
  rw [withDensity_eq_iff_of_sigmaFinite h0.1.aemeasurable.ennreal_ofReal h0.neg.1.aemeasurable.ennreal_ofReal] at e
  --> e : (fun x => ENNReal.ofReal (h x)) =ᵐ[volume] fun x => ENNReal.ofReal ((-h) x)
  filter_upwards [e] with w hw
  --> w : R4;  hw : ENNReal.ofReal (h w) = ENNReal.ofReal ((-h) w)
  have := congrArg ENNReal.toReal hw
  --> this : (ENNReal.ofReal (h w)).toReal = (ENNReal.ofReal ((-h) w)).toReal
  simp only [ENNReal.toReal_ofReal', Pi.neg_apply] at this
  --> this : max (h w) 0 = max (-h w) 0
  rwa [← sub_eq_zero, max_zero_sub_max_neg_zero_eq_self] at this

lemma complete {g : R4 → ℝ} (hg : MemLp g 2) (h : ∀ n, ∫ w, Φ n w * g w = 0) : ∀ᵐ w, g w = 0 := by
  have hi {f} (hf : Dec 1 f) : Integrable fun w => f w * g w := hf.memLp.integrable_mul hg
  have := zero_of_moments (h := fun w => gauss w * g w) (fun L => ?_) fun L k => ?_
  --> this : ∀ᵐ (w : R4), gauss w * g w = 0
  · filter_upwards [this] with w hw using (mul_eq_zero.1 hw).resolve_left (gauss_pos w).ne'
  --> L : R4 →L[ℝ] ℝ  ⊢ Integrable (fun w => Real.exp |L w| * (gauss w * g w)) volume
  · have : Dec 0 fun w => Real.exp |L w| := ⟨fun _ => by fun_prop, ⟨‖L‖, norm_nonneg _, fun _ w => by
      --> x✝ : ℕ;  w : R4  ⊢ |Real.exp |L w|| ≤ Real.exp (‖L‖ * (1 + ‖w‖)) * gauss w ^ 0
      have := L.le_opNorm w; simp at *; linarith [norm_nonneg L]⟩, fun _ => tendsto_const_nhds⟩
    simpa only [mul_assoc] using hi (this.mul0 dec_gauss.bd)
  --> L : R4 →L[ℝ] ℝ;  k : ℕ  ⊢ ∫ (w : R4), L w ^ k * (gauss w * g w) = 0
  · obtain ⟨c, hc⟩ : ∃ c : R4, ∀ w, L w = ∑ a, w a * c a := ⟨_, fun w => L.toLinearMap.pi_apply_eq_sum_univ w⟩
    have sl (k : ℕ) : Slow fun w => L w ^ k := by
      induction k with
      --> ⊢ Slow fun w => L w ^ 0
      | zero => simpa using Slow.const 1
      --> ih : Slow fun w => L w ^ k  ⊢ Slow fun w => L w ^ (k + 1)
      | succ k ih => simp only [pow_succ]; refine ih.mul ?_; rw [funext hc]; simp only [Fin.sum_univ_four]; /-> ⊢ Slow fun x => x 0 * c 0 + x 1 * c 1 + x 2 * c 2 + x 3 * c 3 -/ slow
    have int (k n) : Integrable fun w => L w ^ k * Φ n w * g w := hi ((sl k).dec.mul (dec_Φ n)).bd
    have : ∀ n, ∫ w, L w ^ k * Φ n w * g w = 0 := by
      induction k with
      --> ⊢ ∀ (n : N4), ∫ (w : R4), L w ^ 0 * Φ n w * g w = 0
      | zero => simpa using h
      | succ k ih =>
        --> ih : ∀ (n : N4), ∫ (w : R4), L w ^ k * Φ n w * g w = 0
        --> ⊢ ∀ (n : N4), ∫ (w : R4), L w ^ (k + 1) * Φ n w * g w = 0
        intro n
        --> n : N4
        have e (w) : L w ^ (k + 1) * Φ n w * g w =
            ∑ a, c a * (L w ^ k * Φ (up n a) w * g w + n a * (L w ^ k * Φ (dn n a) w * g w)) := by
          rw [pow_succ]; nth_rw 2 [hc]
          --> ⊢ (L w ^ k * ∑ a, w a * c a) * Φ n w * g w = …
          simp only [Finset.mul_sum, Finset.sum_mul]
          --> ⊢ ∑ i, L w ^ k * (w i * c i) * Φ n w * g w = …
          exact Finset.sum_congr rfl fun a _ => by linear_combination c a * L w ^ k * g w * Φ_mul n a w
        simp only [e]
        --> ⊢ ∫ (w : R4), ∑ a, c a * (L w ^ k * Φ (up n a) w * g w + ↑(n a) * (L w ^ k * Φ (dn n a) w * g w)) = 0
        rw [integral_finsetSum]
        --> ⊢ ∑ i, ∫ (a : R4), c i * (L a ^ k * Φ (up n i) a * g a + ↑(n i) * (L a ^ k * Φ (dn n i) a * g a)) = 0
        · simp [integral_const_mul, integral_add (int _ _) ((int _ _).const_mul _), ih]
        --> ⊢ ∀ i ∈ Finset.univ, Integrable (fun w => c i * (L w ^ k * Φ (up n i) w * g w + ↑(n i) * (L w ^ k * Φ (dn n i) w * g w))) volume
        · exact fun a _ => ((int _ _).add ((int _ _).const_mul _)).const_mul _
    simpa [Φ_eq, He, mul_assoc] using this 0

/-- The coefficients in the orthonormal basis. -/
def co (f : R4 → ℝ) (n : N4) : ℝ := (√(nrm n))⁻¹ * ∫ w, Φ n w * f w

theorem parseval {f : R4 → ℝ} (hf : Dec 1 f) : HasSum (fun n => co f n ^ 2) (∫ w, f w * f w) := by
  have inn {f g : R4 → ℝ} (hf : MemLp f 2) (hg : MemLp g 2) : inner ℝ (hf.toLp f) (hg.toLp g) = ∫ w, f w * g w := by
    rw [L2.inner_def]
    --> ⊢ ∫ (a : R4), inner ℝ (↑↑(MemLp.toLp f hf) a) (↑↑(MemLp.toLp g hg) a) ∂volume = ∫ (w : R4), f w * g w
    refine integral_congr_ae ?_
    --> ⊢ (fun a => inner ℝ (↑↑(MemLp.toLp f hf) a) (↑↑(MemLp.toLp g hg) a)) =ᵐ[volume] fun w => f w * g w
    filter_upwards [hf.coeFn_toLp, hg.coeFn_toLp] with w h1 h2
    --> w : R4;  h1 : ↑↑(MemLp.toLp f hf) w = f w;  h2 : ↑↑(MemLp.toLp g hg) w = g w
    --> ⊢ inner ℝ (↑↑(MemLp.toLp f hf) w) (↑↑(MemLp.toLp g hg) w) = f w * g w
    simp [h1, h2, mul_comm]
  let v (n : N4) := (√(nrm n))⁻¹ • (dec_Φ n).bd.memLp.toLp (Φ n)
  have orth : Orthonormal ℝ v := orthonormal_iff_ite.2 fun m n => by
    --> m n : N4  ⊢ inner ℝ (v m) (v n) = if m = n then 1 else 0
    simp only [v, real_inner_smul_left, real_inner_smul_right, inn, Φ_orth]
    --> ⊢ (√(nrm n))⁻¹ * ((√(nrm m))⁻¹ * if m = n then nrm m else 0) = if m = n then 1 else 0
    split_ifs with h
    --> h : m = n  ⊢ (√(nrm n))⁻¹ * ((√(nrm m))⁻¹ * nrm m) = 1
    · subst h; /-> ⊢ (√(nrm m))⁻¹ * ((√(nrm m))⁻¹ * nrm m) = 1 -/ rw [← mul_assoc, ← mul_inv, Real.mul_self_sqrt (nrm_pos m).le, inv_mul_cancel₀ (nrm_pos m).ne']
    --> h : ¬m = n  ⊢ (√(nrm n))⁻¹ * ((√(nrm m))⁻¹ * 0) = 0
    · simp
  have sp : (Submodule.span ℝ (Set.range v))ᗮ = ⊥ := (Submodule.eq_bot_iff _).2 fun g hg => by
    --> g : ↥(Lp ℝ 2 volume);  hg : g ∈ (Submodule.span ℝ (Set.range v))ᗮ  ⊢ g = 0
    refine Lp.eq_zero_iff_ae_eq_zero.2 (complete (Lp.memLp g) fun n => ?_)
    --> n : N4  ⊢ ∫ (w : R4), Φ n w * ↑↑g w = 0
    have := hg (v n) (Submodule.subset_span ⟨n, rfl⟩)
    --> this : inner ℝ (v n) g = 0
    rw [← inn (dec_Φ n).bd.memLp (Lp.memLp g), Lp.toLp_coeFn]
    --> ⊢ inner ℝ (MemLp.toLp (Φ n) ⋯) g = 0
    simpa [v, real_inner_smul_left, (Real.sqrt_pos.2 (nrm_pos n)).ne'] using this
  have := (HilbertBasis.mkOfOrthogonalEqBot orth sp).hasSum_inner_mul_inner (hf.memLp.toLp f) (hf.memLp.toLp f)
  --> this : HasSum (fun i => inner ℝ (MemLp.toLp f ⋯) ((HilbertBasis.mkOfOrthogonalEqBot orth sp) i) * inner ℝ ((HilbertBasis.mkOfOrthogonalEqBot orth sp) i) (MemLp.toLp f ⋯)) (inner ℝ (MemLp.toLp f ⋯) (MemLp.toLp f ⋯))
  simpa only [HilbertBasis.coe_mkOfOrthogonalEqBot, v, real_inner_smul_left, real_inner_smul_right, inn, co, sq,
    mul_comm (f _) (Φ _ _)] using this

variable {f g : R4 → ℝ}

lemma co_add (hf : Dec 1 f) (hg : Dec 1 g) (n) : co (fun w => f w + g w) n = co f n + co g n := by
  simp only [co, mul_add, integral_add ((dec_Φ n).bd.int hf) ((dec_Φ n).bd.int hg)]

lemma co_smul (c : ℝ) (f : R4 → ℝ) (n) : co (fun w => c * f w) n = c * co f n := by
  simp only [co, mul_left_comm _ c, integral_const_mul]

lemma co_up (f : R4 → ℝ) (n a) : (√(nrm n))⁻¹ * ∫ w, Φ (up n a) w * f w = √(n a + 1) * co f (up n a) := by
  rw [co, nrm_up, Real.sqrt_mul (by positivity), mul_inv, mul_assoc, mul_inv_cancel_left₀ (by positivity)]

lemma co_mul (hf : Dec 1 f) (n a) : co (fun w => w a * f w) n = √(n a + 1) * co f (up n a) + √(n a) * co f (dn n a) := by
  have e (w) : Φ n w * (w a * f w) = Φ (up n a) w * f w + n a * (Φ (dn n a) w * f w) := by
    linear_combination f w * Φ_mul n a w
  rw [co]
  --> ⊢ (√(nrm n))⁻¹ * ∫ (w : R4), Φ n w * (w a * f w) = √(↑(n a) + 1) * co f (up n a) + √↑(n a) * co f (dn n a)
  simp only [e]
  --> ⊢ (√(nrm n))⁻¹ * ∫ (w : R4), Φ (up n a) w * f w + ↑(n a) * (Φ (dn n a) w * f w) = …
  rw [integral_add ((dec_Φ _).bd.int hf) (((dec_Φ _).bd.int hf).const_mul _), mul_add, co_up, integral_const_mul]
  --> ⊢ √(↑(n a) + 1) * co f (up n a) + (√(nrm n))⁻¹ * (↑(n a) * ∫ (a_1 : R4), Φ (dn n a) a_1 * f a_1) = …
  congr 1
  --> ⊢ (√(nrm n))⁻¹ * (↑(n a) * ∫ (a_1 : R4), Φ (dn n a) a_1 * f a_1) = √↑(n a) * co f (dn n a)
  rcases Nat.eq_zero_or_pos (n a) with h | h
  --> h : n a = 0
  · simp [h]
  --> h : n a > 0
  obtain ⟨m, rfl⟩ : ∃ m, n = up m a := ⟨dn n a, by simp [up, dn, Nat.sub_add_cancel h]⟩
  --> ⊢ (√(nrm (up m a)))⁻¹ * (↑(up m a a) * ∫ (a_1 : R4), Φ (dn (up m a) a) a_1 * f a_1) = √↑(up m a a) * co f (dn (up m a) a)
  simp only [dn_up, up_self, co, nrm_up]
  --> ⊢ (√((↑(m a) + 1) * nrm m))⁻¹ * (↑(m a + 1) * ∫ (a : R4), Φ m a * f a) = √↑(m a + 1) * ((√(nrm m))⁻¹ * ∫ (a : R4), Φ m a * f a)
  push_cast
  --> ⊢ (√((↑(m a) + 1) * nrm m))⁻¹ * ((↑(m a) + 1) * ∫ (a : R4), Φ m a * f a) = √(↑(m a) + 1) * …
  rw [Real.sqrt_mul (by positivity)]
  --> ⊢ (√(↑(m a) + 1) * √(nrm m))⁻¹ * … = …
  nth_rw 2 [← Real.div_sqrt (x := m a + 1)]
  --> ⊢ … = (↑(m a) + 1) / √(↑(m a) + 1) * …
  ring

/-- The harmonic oscillator in one coordinate. -/
theorem oscillator (hf : Dec1 1 f) (a) :
    HasSum (fun n => (n a + 1 / 2) * co f n ^ 2) (∫ w, D a f w * D a f w + w a ^ 2 / 4 * (f w * f w)) := by
  have hw {g} (hg : Dec1 1 g) : Dec1 1 fun w => 1 / 2 * (w a * g w) := (Bd1.const _).mul ((Bd1.coord a).mul hg)
  have hA := (hf.der a).add (hw hf).bd
  --> hA : Bd 1 (fun k w => D a f w + 1 / 2 * (w a * f w)) fun w => D a f w + 1 / 2 * (w a * f w)
  have e (n) : co (fun w => D a f w + 1 / 2 * (w a * f w)) n = √(n a + 1) * co f (up n a) := by
    rw [← co_up, co]
    --> ⊢ (√(nrm n))⁻¹ * ∫ (w : R4), Φ n w * (D a f w + 1 / 2 * (w a * f w)) = (√(nrm n))⁻¹ * ∫ (w : R4), Φ (up n a) w * f w
    congr 1
    --> ⊢ ∫ (w : R4), Φ n w * (D a f w + 1 / 2 * (w a * f w)) = ∫ (w : R4), Φ (up n a) w * f w
    simp only [mul_add]
    --> ⊢ ∫ (w : R4), Φ n w * D a f w + Φ n w * (1 / 2 * (w a * f w)) = ∫ (w : R4), Φ (up n a) w * f w
    rw [integral_add ((dec_Φ n).bd.int (hf.der a)) ((dec_Φ n).bd.int (hw hf).bd), by_parts (dec_Φ n) hf, neg_add_eq_sub,
      ← integral_sub ((dec_Φ n).bd.int (hw hf).bd) (((dec_Φ n).der a).int hf.bd), Φ_D]
    --> ⊢ ∫ (a_1 : R4), Φ n a_1 * (1 / 2 * (a_1 a * f a_1)) - (fun w => 1 / 2 * (w a * Φ n w) + -1 * Φ (up n a) w) a_1 * f a_1 = ∫ (w : R4), Φ (up n a) w * f w
    congr 1; ext w; /-> w : R4  ⊢ Φ n w * (1 / 2 * (w a * f w)) - … w * f w = Φ (up n a) w * f w -/ ring
  have h1 := parseval hA
  --> h1 : HasSum (fun n => co (fun w => D a f w + 1 / 2 * (w a * f w)) n ^ 2) (∫ (w : R4), (D a f w + 1 / 2 * (w a * f w)) * (D a f w + 1 / 2 * (w a * f w)))
  have h2 := (Injective.hasSum_iff (f := fun n : N4 => n a * co f n ^ 2) (g := (up · a))
    (LeftInverse.injective (g := (dn · a)) (dn_up · a)) fun n hn => by
      --> n : N4;  hn : n ∉ Set.range fun x => up x a  ⊢ ↑(n a) * co f n ^ 2 = 0
      rcases Nat.eq_zero_or_pos (n a) with h | h
      --> h : n a = 0
      · simp [h]
      --> h : n a > 0
      · exact absurd ⟨dn n a, by simp [up, dn, Nat.sub_add_cancel h]⟩ hn).1
    (h1.congr_fun fun n => by simp only [e, mul_pow]; rw [Real.sq_sqrt (by positivity)]; /-> n : N4  ⊢ ((fun n => ↑(n a) * co f n ^ 2) ∘ fun x => up x a) n = (↑(n a) + 1) * co f (up n a) ^ 2 -/ simp)
  --> h2 : HasSum (fun n => ↑(n a) * co f n ^ 2) (∫ (w : R4), (D a f w + 1 / 2 * (w a * f w)) * (D a f w + 1 / 2 * (w a * f w)))
  have h3 := by_parts hf (hw hf) a
  --> h3 : ∫ (w : R4), f w * D a (fun w => 1 / 2 * (w a * f w)) w = -∫ (w : R4), D a f w * (1 / 2 * (w a * f w))
  rw [eq_neg_iff_add_eq_zero, ← integral_add (hf.bd.int ((hw hf).der a)) ((hf.der a).int (hw hf).bd)] at h3
  --> h3 : ∫ (a_1 : R4), f a_1 * D a (fun w => 1 / 2 * (w a * f w)) a_1 + D a f a_1 * (1 / 2 * (a_1 a * f a_1)) = 0
  have h4 := h2.add ((parseval hf.bd).mul_left (1 / 2))
  --> h4 : HasSum (fun b => ↑(b a) * co f b ^ 2 + 1 / 2 * co f b ^ 2) ((∫ (w : R4), (D a f w + 1 / 2 * (w a * f w)) * (D a f w + 1 / 2 * (w a * f w))) + 1 / 2 * ∫ (w : R4), f w * f w)
  rw [← sub_zero (_ + _ : ℝ), ← h3, ← integral_const_mul, ← integral_add (hA.int hA) ((hf.bd.int hf.bd).const_mul _),
    ← integral_sub] at h4
  --> h4 : HasSum … (∫ (a_1 : R4), (D a f a_1 + 1 / 2 * (a_1 a * f a_1)) * (D a f a_1 + 1 / 2 * (a_1 a * f a_1)) + 1 / 2 * (f a_1 * f a_1) - (f a_1 * D a (fun w => 1 / 2 * (w a * f w)) a_1 + D a f a_1 * (1 / 2 * (a_1 a * f a_1))))
  · convert h4 using 1
    --> ⊢ (fun n => (↑(n a) + 1 / 2) * co f n ^ 2) = fun b => ↑(b a) * co f b ^ 2 + 1 / 2 * co f b ^ 2
    · ext n; /-> n : N4  ⊢ (↑(n a) + 1 / 2) * co f n ^ 2 = ↑(n a) * co f n ^ 2 + 1 / 2 * co f n ^ 2 -/ ring
    --> ⊢ ∫ (w : R4), … = ∫ (a_1 : R4), (D a f a_1 + 1 / 2 * (a_1 a * f a_1)) * (D a f a_1 + 1 / 2 * (a_1 a * f a_1)) + 1 / 2 * (f a_1 * f a_1) - (f a_1 * D a (fun w => 1 / 2 * (w a * f w)) a_1 + D a f a_1 * (1 / 2 * (a_1 a * f a_1)))
    · have := hf.diff'
      --> this : Differentiable ℝ f
      simp (disch := fun_prop) only [D_mul, D_const, D_coord, if_true]
      --> ⊢ … = ∫ (a_1 : R4), … - (f a_1 * (0 * (a_1 a * f a_1) + 1 / 2 * (1 * f a_1 + a_1 a * D a f a_1)) + …)
      congr 1; ext w; /-> w : R4  ⊢ … = (D a f w + 1 / 2 * (w a * f w)) * (D a f w + 1 / 2 * (w a * f w)) + 1 / 2 * (f w * f w) - (f w * (0 * (w a * f w) + 1 / 2 * (1 * f w + w a * D a f w)) + D a f w * (1 / 2 * (w a * f w))) -/ ring
  --> h4 : HasSum … ((∫ (a_1 : R4), (D a f a_1 + 1 / 2 * (a_1 a * f a_1)) * (D a f a_1 + 1 / 2 * (a_1 a * f a_1)) + 1 / 2 * (f a_1 * f a_1)) - ∫ (a_1 : R4), f a_1 * D a (fun w => 1 / 2 * (w a * f w)) a_1 + D a f a_1 * (1 / 2 * (a_1 a * f a_1)))
  --> ⊢ Integrable (fun a_1 => (D a f a_1 + 1 / 2 * (a_1 a * f a_1)) * (D a f a_1 + 1 / 2 * (a_1 a * f a_1)) + 1 / 2 * (f a_1 * f a_1)) volume
  · exact (hA.int hA).add ((hf.bd.int hf.bd).const_mul _)
  --> h4 : HasSum … ((∫ (a_1 : R4), (D a f a_1 + 1 / 2 * (a_1 a * f a_1)) * (D a f a_1 + 1 / 2 * (a_1 a * f a_1)) + 1 / 2 * (f a_1 * f a_1)) - ∫ (a_1 : R4), f a_1 * D a (fun w => 1 / 2 * (w a * f w)) a_1 + D a f a_1 * (1 / 2 * (a_1 a * f a_1)))
  --> ⊢ Integrable (fun a_1 => f a_1 * D a (fun w => 1 / 2 * (w a * f w)) a_1 + D a f a_1 * (1 / 2 * (a_1 a * f a_1))) volume
  · exact (hf.bd.int ((hw hf).der a)).add ((hf.der a).int (hw hf).bd)

end Dot
end

/-! ## Test functions, and linear coordinates on the configuration space -/
noncomputable section
namespace Dot

abbrev Z := Fin 2 → Space

structure Test (sign : ℝ) (ψ : Z → ℝ) : Prop where
  smooth : ContDiff ℝ (⊤ : ℕ∞) ψ
  compact : HasCompactSupport ψ
  symm : ∀ x, ψ (x ∘ Equiv.swap 0 1) = sign * ψ x

lemma Test.zero (s) : Test s fun _ => 0 := ⟨contDiff_const, HasCompactSupport.zero, by simp⟩
lemma Test.add {s ψ φ} (h : Test s ψ) (h' : Test s φ) : Test s fun z => ψ z + φ z :=
  ⟨h.1.add h'.1, h.2.add h'.2, fun x => by simp only [h.3, h'.3, mul_add]⟩
lemma Test.smul {s ψ} (c : ℝ) (h : Test s ψ) : Test s fun z => c * ψ z :=
  ⟨contDiff_const.mul h.1, h.2.mul_left, fun x => by simp only [h.3]; /-> ⊢ c * (s * ψ x) = s * (c * ψ x) -/ ring⟩
lemma Test.sum {s} {ι} (t : Finset ι) (c : ι → ℝ) {ψ : ι → Z → ℝ} (h : ∀ i, Test s (ψ i)) :
    Test s fun z => ∑ i ∈ t, c i * ψ i z := by
  induction t using Finset.cons_induction with
  --> ⊢ Test s fun z => ∑ i ∈ ∅, c i * ψ i z
  | empty => exact .zero s
  --> i : ι;  hi : i ∉ t;  ih : Test s fun z => ∑ i ∈ t, c i * ψ i z
  --> ⊢ Test s fun z => ∑ i ∈ Finset.cons i t hi, c i * ψ i z
  | cons i t hi ih => simpa only [Finset.sum_cons] using ((h i).smul (c i)).add ih

/-- The form of `H₀ - E`, where `H₀` has no repulsion. -/
def free (E : ℝ) (ψ : Z → ℝ) : ℝ := ∫ x, kinetic ψ x + (well (x 0) + well (x 1) - E) * ψ x ^ 2

def unit (i k : Fin 2) : Z := Pi.single i (EuclideanSpace.single k 1)
def pt (a b c d : ℝ) : Z := a • unit 0 0 + b • unit 0 1 + c • unit 1 0 + d • unit 1 1

@[simp] lemma pt00 (a b c d) : pt a b c d 0 0 = a := by simp [pt, unit]
@[simp] lemma pt01 (a b c d) : pt a b c d 0 1 = b := by simp [pt, unit]
@[simp] lemma pt10 (a b c d) : pt a b c d 1 0 = c := by simp [pt, unit]
@[simp] lemma pt11 (a b c d) : pt a b c d 1 1 = d := by simp [pt, unit]
lemma pt_swap (a b c d) : pt a b c d ∘ Equiv.swap 0 1 = pt c d a b := by
  ext i k; /-> i k : Fin 2  ⊢ ((pt a b c d ∘ ⇑(Equiv.swap 0 1)) i).ofLp k = (pt c d a b i).ofLp k -/ fin_cases i <;> fin_cases k <;> simp

lemma kinetic_eq (ψ : Z → ℝ) (x) : kinetic ψ x = (fderiv ℝ ψ x (unit 0 0) ^ 2 + fderiv ℝ ψ x (unit 0 1) ^ 2 +
    fderiv ℝ ψ x (unit 1 0) ^ 2 + fderiv ℝ ψ x (unit 1 1) ^ 2) / 2 := by
  simp only [kinetic, unit, Fin.sum_univ_two]; ring

lemma chain {ψ : Z → ℝ} (hψ : ContDiff ℝ (⊤ : ℕ∞) ψ) {A B C E : R4 → ℝ} {e : R4 → Z}
    (he : ∀ w, e w = pt (A w) (B w) (C w) (E w)) (a w) (hA : Differentiable ℝ A := by fun_prop)
    (hB : Differentiable ℝ B := by fun_prop) (hC : Differentiable ℝ C := by fun_prop) (hE : Differentiable ℝ E := by fun_prop) :
    D a (fun w => ψ (e w)) w = D a A w * fderiv ℝ ψ (e w) (unit 0 0) + D a B w * fderiv ℝ ψ (e w) (unit 0 1) +
      D a C w * fderiv ℝ ψ (e w) (unit 1 0) + D a E w * fderiv ℝ ψ (e w) (unit 1 1) := by
  have h := ((((hA w).hasFDerivAt.smul_const (unit 0 0)).add ((hB w).hasFDerivAt.smul_const (unit 0 1))).add
    ((hC w).hasFDerivAt.smul_const (unit 1 0))).add ((hE w).hasFDerivAt.smul_const (unit 1 1))
  --> h : HasFDerivAt ((((fun y => A y • unit 0 0) + fun y => B y • unit 0 1) + fun y => C y • unit 1 0) + fun y => E y • unit 1 1) ((fderiv ℝ A w).smulRight (unit 0 0) + (fderiv ℝ B w).smulRight (unit 0 1) + (fderiv ℝ C w).smulRight (unit 1 0) + (fderiv ℝ E w).smulRight (unit 1 1)) w
  have := ((hψ.differentiable (by simp) (e w)).hasFDerivAt.comp w (h.congr_of_eventuallyEq (.of_forall he))).fderiv
  --> this : fderiv ℝ (ψ ∘ e) w = fderiv ℝ ψ (e w) ∘SL ((fderiv ℝ A w).smulRight (unit 0 0) + (fderiv ℝ B w).smulRight (unit 0 1) + (fderiv ℝ C w).smulRight (unit 1 0) + (fderiv ℝ E w).smulRight (unit 1 1))
  simp only [Function.comp_def] at this
  --> this : fderiv ℝ (fun x => ψ (e x)) w = …
  simp [D, this]

lemma linear_change {e : R4 → Z} (hl : IsLinearMap ℝ e) (hi : ∀ w, e w = 0 → w = 0) :
    Function.Surjective e ∧ (∀ ψ : Z → ℝ, HasCompactSupport ψ → HasCompactSupport fun w => ψ (e w)) ∧
      ∃ C : ℝ, 0 < C ∧ ∀ F : Z → ℝ, ∫ z, F z = C * ∫ w, F (e w) := by
  let L : R4 ≃L[ℝ] Z := ((hl.mk' e).linearEquivOfInjective ((injective_iff_map_eq_zero _).2 hi)
    (by simp [Module.finrank_pi_fintype])).toContinuousLinearEquiv
  refine ⟨L.surjective, fun ψ h => h.comp_homeomorph L.toHomeomorph, ?_⟩
  --> ⊢ ∃ C, 0 < C ∧ ∀ (F : Z → ℝ), ∫ (z : Z), F z = C * ∫ (w : R4), F (e w)
  have : (volume : Measure Z).IsAddHaarMeasure := Measure.pi.isAddHaarMeasure _
  have := L.isAddHaarMeasure_map volume
  --> this : (Measure.map (⇑L) volume).IsAddHaarMeasure
  refine ⟨Measure.addHaarScalarFactor volume (volume.map L), Measure.addHaarScalarFactor_pos_of_isAddHaarMeasure _ _, fun F => ?_⟩
  --> F : Z → ℝ
  --> ⊢ ∫ (z : Z), F z = ↑(volume.addHaarScalarFactor (Measure.map (⇑L) volume)) * ∫ (w : R4), F (e w)
  conv_lhs => rw [Measure.isAddLeftInvariant_eq_smul volume (volume.map L)]
  --> ⊢ ∫ (z : Z), F z ∂volume.addHaarScalarFactor (Measure.map (⇑L) volume) • Measure.map (⇑L) volume = …
  rw [integral_smul_nnreal_measure]
  --> ⊢ … • ∫ (x : Z), F x ∂Measure.map (⇑L) volume = …
  exact congrArg _ (L.toHomeomorph.measurableEmbedding.integral_map F)

lemma d_eq : halfDistance = Numerics.d := by norm_num [halfDistance, Numerics.d]
lemma kappa_eq : coupling = Numerics.kappa := by norm_num [coupling, Numerics.kappa]

end Dot
end

/-! ## The base problem: counting the levels of `H₀` below `E` -/
noncomputable section
namespace Dot
open Numerics Finset

/-- The component of a sequence along orbital `i`. -/
def along (i : ℕ) (x : ℕ → ℝ) : ℝ := ∑ a ∈ range modes, orbital i a * x a

/-- A form of finite size below the double well of one electron. -/
def wellForm (x : ℕ → ℝ) : ℝ := ∑ a ∈ range modes, (omega * (a + 1 / 2) + offset) * x a ^ 2 +
  ∑ n ∈ range (modes - 2), 1 / (32 * omega ^ 2 * d ^ 2) * (∑ a ∈ range modes, factor n a * x a) ^ 2

structure Orbitals : Prop where
  d_pos : 0 < d
  omega_ge : 1 ≤ omega
  theta_ge : 1 ≤ theta
  level_ge : ∀ i < modes, 0 ≤ level i
  energy : ∀ x, ∑ i ∈ range modes, level i * along i x ^ 2 ≤ wellForm x
  bessel : ∀ x, ∑ i ∈ range modes, along i x ^ 2 ≤ ∑ a ∈ range modes, x a ^ 2
  frame : ∀ x : ℕ → ℝ, ∑ a ∈ range modes, x a ^ 2 ≤ theta * ∑ i ∈ range modes, along i x ^ 2

def quad (n : ℕ) (m : ℕ → ℕ → ℝ) (x : ℕ → ℝ) : ℝ := ∑ i ∈ range n, ∑ j ∈ range n, x i * m i j * x j

lemma psd_iff (n m) : psd n m ↔ ∀ x, 0 ≤ quad n m x := Iff.rfl
lemma quad_add (n) (A B : ℕ → ℕ → ℝ) (x) : quad n (fun a b => A a b + B a b) x = quad n A x + quad n B x := by
  simp only [quad, mul_add, add_mul, sum_add_distrib]
lemma quad_sub (n) (A B : ℕ → ℕ → ℝ) (x) : quad n (fun a b => A a b - B a b) x = quad n A x - quad n B x := by
  simp only [quad, mul_sub, sub_mul, sum_sub_distrib]
lemma quad_diag (n) (c : ℕ → ℝ) (x) : quad n (fun a b => if a = b then c a else 0) x = ∑ a ∈ range n, c a * x a ^ 2 :=
  sum_congr rfl fun a ha => by simp [mem_range.1 ha]; ring
lemma quad_gram (n m) (c : ℕ → ℝ) (u : ℕ → ℕ → ℝ) (x) :
    quad n (fun a b => ∑ i ∈ range m, c i * u i a * u i b) x = ∑ i ∈ range m, c i * (∑ a ∈ range n, u i a * x a) ^ 2 := by
  simp only [quad, sq, mul_sum, sum_mul]
  --> ⊢ ∑ x_1 ∈ range n, ∑ x_2 ∈ range n, ∑ i ∈ range m, x x_1 * (c i * u i x_1 * u i x_2) * x x_2 = ∑ x_1 ∈ range m, ∑ x_2 ∈ range n, ∑ i ∈ range n, c x_1 * (u x_1 i * x i * (u x_1 x_2 * x x_2))
  rw [sum_comm (s := range m)]
  --> ⊢ … = ∑ y ∈ range n, ∑ x_1 ∈ range m, ∑ i ∈ range n, c x_1 * (u x_1 i * x i * (u x_1 y * x y))
  refine sum_congr rfl fun a _ => ?_
  --> a : ℕ;  x✝ : a ∈ range n
  --> ⊢ ∑ x_1 ∈ range n, ∑ i ∈ range m, x a * (c i * u i a * u i x_1) * x x_1 = ∑ x_1 ∈ range m, ∑ i ∈ range n, c x_1 * (u x_1 i * x i * (u x_1 a * x a))
  rw [sum_comm]
  --> ⊢ ∑ y ∈ range m, ∑ x_1 ∈ range n, x a * (c y * u y a * u y x_1) * x x_1 = …
  exact sum_congr rfl fun _ _ => sum_congr rfl fun _ _ => by ring

lemma along_comm (i j) (c : ℕ → ℕ → ℝ) : along j (fun b => along i fun a => c a b) = along i fun a => along j (c a) := by
  simp only [along, mul_sum]
  --> ⊢ ∑ x ∈ range modes, ∑ i_1 ∈ range modes, orbital j x * (orbital i i_1 * c i_1 x) = ∑ a ∈ range modes, ∑ i_1 ∈ range modes, orbital i a * (orbital j i_1 * c a i_1)
  rw [sum_comm]
  --> ⊢ ∑ y ∈ range modes, ∑ x ∈ range modes, orbital j x * (orbital i y * c y x) = …
  simp only [mul_left_comm]

lemma Orbitals.pair (O : Orbitals) (c : ℕ → ℕ → ℝ) (E : ℝ)
    (h : ∀ i < modes, ∀ j < modes, level i + level j < theta ^ 2 * E → along i (fun a => along j (c a)) = 0) :
    E * ∑ a ∈ range modes, ∑ b ∈ range modes, c a b ^ 2 ≤
      ∑ b ∈ range modes, wellForm (fun a => c a b) + ∑ a ∈ range modes, wellForm (c a) := by
  have key (c : ℕ → ℕ → ℝ) : ∑ j ∈ range modes, ∑ i ∈ range modes, level j * along i (fun a => along j (c a)) ^ 2 ≤
      ∑ a ∈ range modes, wellForm (c a) := by
    refine le_trans ?_ (sum_le_sum fun a _ => O.energy (c a))
    --> ⊢ … ≤ ∑ i ∈ range modes, ∑ i_1 ∈ range modes, level i_1 * along i_1 (c i) ^ 2
    conv_rhs => rw [sum_comm]
    --> ⊢ … ≤ ∑ y ∈ range modes, ∑ x ∈ range modes, level y * along y (c x) ^ 2
    simp only [← mul_sum]
    --> ⊢ ∑ x ∈ range modes, level x * ∑ i ∈ range modes, (along i fun a => along x (c a)) ^ 2 ≤ ∑ x ∈ range modes, level x * ∑ i ∈ range modes, along x (c i) ^ 2
    exact sum_le_sum fun j hj => mul_le_mul_of_nonneg_left (O.bessel _) (O.level_ge j (mem_range.1 hj))
  have t0 : 0 ≤ theta := by linarith [O.theta_ge]
  have h1 : ∑ a ∈ range modes, ∑ b ∈ range modes, c a b ^ 2 ≤
      theta * ∑ j ∈ range modes, theta * ∑ i ∈ range modes, along i (fun a => along j (c a)) ^ 2 := by
    refine (sum_le_sum fun a _ => O.frame (c a)).trans ?_
    --> ⊢ ∑ i ∈ range modes, theta * ∑ i_1 ∈ range modes, along i_1 (c i) ^ 2 ≤ …
    rw [← mul_sum, sum_comm]
    --> ⊢ theta * ∑ y ∈ range modes, ∑ x ∈ range modes, along y (c x) ^ 2 ≤ …
    exact mul_le_mul_of_nonneg_left (sum_le_sum fun j _ => O.frame _) t0
  refine (mul_le_mul (le_max_left E 0) h1 (by positivity) (le_max_right _ _)).trans
    (le_trans ?_ (add_le_add (key fun b a => c a b) (key c)))
  --> ⊢ max E 0 * (theta * ∑ j ∈ range modes, theta * ∑ i ∈ range modes, (along i fun a => along j (c a)) ^ 2) ≤ ∑ j ∈ range modes, ∑ i ∈ range modes, level j * (along i fun a => along j fun a_1 => c a_1 a) ^ 2 + ∑ j ∈ range modes, ∑ i ∈ range modes, level j * (along i fun a => along j (c a)) ^ 2
  simp only [along_comm _ _ c]
  --> ⊢ … ≤ ∑ x ∈ range modes, ∑ x_1 ∈ range modes, level x * (along x fun a => along x_1 (c a)) ^ 2 + …
  conv_rhs => enter [1]; rw [sum_comm]
  --> ⊢ … ≤ ∑ y ∈ range modes, ∑ x ∈ range modes, level x * (along x fun a => along y (c a)) ^ 2 + …
  simp only [mul_sum, ← sum_add_distrib]
  --> ⊢ ∑ x ∈ range modes, ∑ i ∈ range modes, max E 0 * (theta * (theta * (along i fun a => along x (c a)) ^ 2)) ≤ ∑ x ∈ range modes, ∑ x_1 ∈ range modes, (level x_1 * (along x_1 fun a => along x (c a)) ^ 2 + level x * (along x_1 fun a => along x (c a)) ^ 2)
  refine sum_le_sum fun j hj => sum_le_sum fun i hi => ?_
  --> j : ℕ;  hj : j ∈ range modes;  i : ℕ;  hi : i ∈ range modes
  --> ⊢ max E 0 * (theta * (theta * (along i fun a => along j (c a)) ^ 2)) ≤ level i * (along i fun a => along j (c a)) ^ 2 + level j * (along i fun a => along j (c a)) ^ 2
  rw [mem_range] at hi hj
  --> hj : j < modes;  hi : i < modes
  by_cases hl : level i + level j < theta ^ 2 * E
  --> hl : level i + level j < theta ^ 2 * E
  · simp [h i hi j hj hl]
  --> hl : ¬level i + level j < theta ^ 2 * E
  · have : theta ^ 2 * max E 0 ≤ level i + level j := by
      rcases max_choice E 0 with e | e <;> rw [e] <;> linarith [O.level_ge i hi, O.level_ge j hj]
    linarith [mul_le_mul_of_nonneg_right this (sq_nonneg (along i fun a => along j (c a)))]

lemma box_le {F : N4 → ℝ} {S : ℝ} (h : HasSum F S) (A B M : ℕ)
    (hF : ∀ n : N4, A ≤ n 0 ∨ B ≤ n 1 ∨ M ≤ n 2 ∨ M ≤ n 3 → 0 ≤ F n) :
    ∑ k ∈ range M, ∑ l ∈ range M, ∑ a ∈ range A, ∑ b ∈ range B, F ![a, b, k, l] ≤ S := by
  have := sum_le_hasSum ((range M ×ˢ range M ×ˢ range A ×ˢ range B).image fun p => ![p.2.2.1, p.2.2.2, p.1, p.2.1])
    (fun n hn => hF n (by
      --> n : Fin (Nat.succ 0).succ.succ.succ → ℕ
      --> hn : n ∉ image (fun p => ![p.2.2.1, p.2.2.2, p.1, p.2.1]) (range M ×ˢ range M ×ˢ range A ×ˢ range B)
      --> ⊢ A ≤ n 0 ∨ B ≤ n 1 ∨ M ≤ n 2 ∨ M ≤ n 3
      contrapose! hn
      --> hn : n 0 < A ∧ n 1 < B ∧ n 2 < M ∧ n 3 < M
      --> ⊢ n ∈ image (fun p => ![p.2.2.1, p.2.2.2, p.1, p.2.1]) (range M ×ˢ range M ×ˢ range A ×ˢ range B)
      exact mem_image.2 ⟨(n 2, n 3, n 0, n 1), by simp [hn], by ext a; fin_cases a <;> rfl⟩)) h
  --> this : ∑ i ∈ image (fun p => ![p.2.2.1, p.2.2.2, p.1, p.2.1]) (range M ×ˢ range M ×ˢ range A ×ˢ range B), F i ≤ S
  rw [sum_image] at this
  --> this : ∑ x ∈ range M ×ˢ range M ×ˢ range A ×ˢ range B, F ![x.2.2.1, x.2.2.2, x.1, x.2.1] ≤ S
  · simpa only [sum_product] using this
  --> ⊢ Set.InjOn (fun p => ![p.2.2.1, p.2.2.2, p.1, p.2.1]) ↑(range M ×ˢ range M ×ˢ range A ×ˢ range B)
  · rintro ⟨a, b, c, d⟩ - ⟨a', b', c', d'⟩ -; simp; /-> a b c d a' b' c' d' : ℕ  ⊢ c = c' → d = d' → a = a' → b = b' → a = a' ∧ b = b' ∧ c = c' ∧ d = d' -/ tauto

def centre : ℝ := d ^ 2 * (4 * omega ^ 3 + 2 * omega)
def quartic (a : Fin 4) (f : R4 → ℝ) (w : R4) : ℝ := w a * (w a * f w) + -centre * f w

lemma dec_quartic {f} (hf : Dec 1 f) (a) : Dec 1 (quartic a f) :=
  ((Bd.coord a).mul0 ((Bd.coord a).mul0 hf)).add ((Bd.const _).mul0 hf)

lemma co_quartic {f} (hf : Dec 1 f) (n : N4) (a) (h : n a < modes - 2) :
    co (quartic a f) n = ∑ b ∈ range modes, factor (n a) b * co f (Function.update n a b) := by
  unfold quartic
  --> ⊢ co (fun w => w a * (w a * f w) + -centre * f w) n = …
  rw [co_add ((Bd.coord a).mul0 ((Bd.coord a).mul0 hf)) ((Bd.const _).mul0 hf), co_smul, co_mul ((Bd.coord a).mul0 hf),
    co_mul hf, co_mul hf]
  --> ⊢ √(↑(n a) + 1) * (√(↑(up n a a) + 1) * co f (up (up n a) a) + √↑(up n a a) * co f (dn (up n a) a)) + √↑(n a) * (√(↑(dn n a a) + 1) * co f (up (dn n a) a) + √↑(dn n a a) * co f (dn (dn n a) a)) + -centre * co f n = …
  have h1 : n a < modes := by omega
  have h2 : n a + 2 < modes := by omega
  have h3 : n a - 2 < modes := by omega
  simp only [factor, add_mul, ite_mul, zero_mul, sum_add_distrib, sum_ite_eq', mem_range, h1, h2, h3, if_true, dn_up, centre]
  --> ⊢ √(↑(n a) + 1) * (… + √↑(up n a a) * co f n) + … + -(d ^ 2 * (4 * omega ^ 3 + 2 * omega)) * co f n = (2 * ↑(n a) + 1 - d ^ 2 * (4 * omega ^ 3 + 2 * omega)) * co f (Function.update n a (n a)) + √↑(n a + 1) * √↑(n a + 2) * co f (Function.update n a (n a + 2)) + √↑(n a) * √↑(n a - 1) * co f (Function.update n a (n a - 2))
  simp only [up, dn, Function.update_self, Function.update_idem, Function.update_eq_self, Nat.sub_sub]
  --> ⊢ √(↑(n a) + 1) * (√(↑(n a + 1) + 1) * co f (Function.update n a (n a + 1 + 1)) + √↑(n a + 1) * co f n) + √↑(n a) * (√(↑(n a - 1) + 1) * co f (Function.update n a (n a - 1 + 1)) + √↑(n a - 1) * co f (Function.update n a (n a - (1 + 1)))) + … = … * co f n + … + …
  have e1 := Real.mul_self_sqrt (x := n a + 1) (by positivity)
  --> e1 : √(↑(n a) + 1) * √(↑(n a) + 1) = ↑(n a) + 1
  have e2 : √(n a) * (√((n a - 1 : ℕ) + 1) * co f (Function.update n a (n a - 1 + 1))) = n a * co f n := by
    rcases Nat.eq_zero_or_pos (n a) with h | h
    --> h : n a = 0
    · simp [h]
    --> h : n a > 0
    · rw [← Nat.cast_add_one, Nat.sub_add_cancel h, ← mul_assoc]; /-> ⊢ √↑(n a) * √↑(n a) * co f (Function.update n a (n a)) = ↑(n a) * co f n -/ simp
  push_cast
  --> ⊢ √(↑(n a) + 1) * (√(↑(n a) + 1 + 1) * … + √(↑(n a) + 1) * co f n) + √↑(n a) * (… + √↑(n a - 1) * …) + -(d ^ 2 * (4 * omega ^ 3 + 2 * omega)) * co f n = (2 * ↑(n a) + 1 - d ^ 2 * (4 * omega ^ 3 + 2 * omega)) * co f n + √(↑(n a) + 1) * √(↑(n a) + 2) * co f (Function.update n a (n a + 2)) + √↑(n a) * √↑(n a - 1) * co f (Function.update n a (n a - 2))
  rw [show (n a : ℝ) + 1 + 1 = n a + 2 by ring]
  --> ⊢ √(↑(n a) + 1) * (√(↑(n a) + 2) * … + √(↑(n a) + 1) * co f n) + … + … = …
  linear_combination co f n * e1 + e2

def stretch (w : R4) : Z := pt (√(1 / (2 * omega)) * w 0) (√(1 / 2) * w 2) (√(1 / (2 * omega)) * w 1) (√(1 / 2) * w 3)

lemma Orbitals.change (O : Orbitals) : (∀ ψ : Z → ℝ, HasCompactSupport ψ → HasCompactSupport fun w => ψ (stretch w)) ∧
    ∃ C : ℝ, 0 < C ∧ ∀ F : Z → ℝ, ∫ z, F z = C * ∫ w, F (stretch w) := by
  have := O.omega_ge
  --> this : 1 ≤ omega
  have h1 : √(1 / (2 * omega)) ≠ 0 := by positivity
  have h2 : √(1 / 2) ≠ 0 := by positivity
  refine (linear_change ⟨fun x y => ?_, fun c x => ?_⟩ fun w h => ?_).2
  --> x y : R4  ⊢ stretch (x + y) = stretch x + stretch y
  · simp only [stretch, pt, Pi.add_apply]; module
  --> c : ℝ;  x : R4  ⊢ stretch (c • x) = c • stretch x
  · simp only [stretch, pt, Pi.smul_apply, smul_eq_mul]; /-> ⊢ (√(1 / (2 * omega)) * (c * x 0)) • unit 0 0 + (√(1 / 2) * (c * x 2)) • unit 0 1 + (√(1 / (2 * omega)) * (c * x 1)) • unit 1 0 + (√(1 / 2) * (c * x 3)) • unit 1 1 = c • ((√(1 / (2 * omega)) * x 0) • unit 0 0 + (√(1 / 2) * x 2) • unit 0 1 + (√(1 / (2 * omega)) * x 1) • unit 1 0 + (√(1 / 2) * x 3) • unit 1 1) -/ module
  --> w : R4;  h : stretch w = 0  ⊢ w = 0
  · have e (i k) : stretch w i k = 0 := by simp [h]
    simp only [Fin.forall_fin_two, stretch, pt00, pt01, pt10, pt11, mul_eq_zero, h1, h2, false_or] at e
    --> e : (w 0 = 0 ∧ w 2 = 0) ∧ w 1 = 0 ∧ w 3 = 0
    ext a; /-> a : Fin 4  ⊢ w a = 0 a -/ fin_cases a <;> simp [e]

lemma Orbitals.dec (O : Orbitals) {s ψ} (h : Test s ψ) : Dec1 1 fun w => ψ (stretch w) :=
  .compact (h.1.comp (by unfold stretch pt; fun_prop)) (O.change.1 ψ h.2)

/-- The component of `ψ` along orbitals `i` and `j` in `x`, and oscillator states `k` and `l` in `y`. -/
def component (ψ : Z → ℝ) (i j k l : ℕ) : ℝ := along i fun a => along j fun b => co (fun w => ψ (stretch w)) ![a, b, k, l]

lemma Orbitals.free_nonneg (O : Orbitals) {s ψ} (hψ : Test s ψ) {E : ℝ} (hE : E ≤ modes + 2 * offset)
    (h : ∀ i < modes, ∀ j < modes, ∀ k < modes, ∀ l < modes, level i + level j + k + l + 1 < theta ^ 2 * E →
      component ψ i j k l = 0) : 0 ≤ free E ψ := by
  obtain ⟨C, hC, hI⟩ := O.change.2
  --> C : ℝ;  hC : 0 < C;  hI : ∀ (F : Z → ℝ), ∫ (z : Z), F z = C * ∫ (w : R4), F (stretch w)
  rw [free, hI]
  --> ⊢ 0 ≤ C * ∫ (w : R4), kinetic ψ (stretch w) + (well (stretch w 0) + well (stretch w 1) - E) * ψ (stretch w) ^ 2
  refine mul_nonneg hC.le ?_
  --> ⊢ 0 ≤ ∫ (w : R4), kinetic ψ (stretch w) + (well (stretch w 0) + well (stretch w 1) - E) * ψ (stretch w) ^ 2
  have hf := O.dec hψ
  --> hf : Dec1 1 fun w => ψ (stretch w)
  have ho := O.omega_ge
  --> ho : 1 ≤ omega
  have hd := O.d_pos
  --> hd : 0 < d
  unfold component at h
  --> h : ∀ i < modes, ∀ j < modes, ∀ k < modes, ∀ l < modes, … → (along i fun a => along j fun b => co (fun w => ψ (stretch w)) ![a, b, k, l]) = 0
  have hD (a w) := chain hψ.1 (e := stretch) (fun _ => rfl) a w
  --> hD : ∀ (a : Fin 4) (w : R4), D a (fun w => ψ (stretch w)) w = D a (fun x => √(1 / (2 * omega)) * x 0) w * (fderiv ℝ ψ (stretch w)) (unit 0 0) + D a (fun x => √(1 / 2) * x 2) w * (fderiv ℝ ψ (stretch w)) (unit 0 1) + D a (fun x => √(1 / (2 * omega)) * x 1) w * (fderiv ℝ ψ (stretch w)) (unit 1 0) + D a (fun x => √(1 / 2) * x 3) w * (fderiv ℝ ψ (stretch w)) (unit 1 1)
  set f := fun w => ψ (stretch w) with hfd
  have hγ : 0 ≤ 1 / (32 * omega ^ 2 * d ^ 2) := by positivity
  let osc (a : Fin 4) (w : R4) := D a f w * D a f w + w a ^ 2 / 4 * (f w * f w)
  have e (w) : kinetic ψ (stretch w) + (well (stretch w 0) + well (stretch w 1) - E) * ψ (stretch w) ^ 2 =
      (omega * (osc 0 w + osc 1 w) + (osc 2 w + osc 3 w) + (2 * offset - E) * (f w * f w)) +
      (1 / (32 * omega ^ 2 * d ^ 2) * (quartic 0 f w * quartic 0 f w) +
        1 / (32 * omega ^ 2 * d ^ 2) * (quartic 1 f w * quartic 1 f w)) := by
    simp (disch := fun_prop) only [osc, hD, D_smul, D_coord, kinetic_eq, Fin.reduceEq, if_true, if_false, mul_zero, zero_mul,
      add_zero, zero_add, mul_one, ← sq, quartic]
    simp only [hfd, well, stretch, pt00, pt01, pt10, pt11, mul_pow, d_eq, offset, centre]
    rw [Real.sq_sqrt (by positivity), Real.sq_sqrt (by positivity)]
    field_simp
    ring
  have i0 (a) : Integrable (osc a) :=
    (((hf.der a).mul (hf.der a)).add ((Slow.dec (by slow)).bd.mul0 (hf.bd.mul hf.bd))).integrable
  have i1 := hf.bd.int hf.bd
  --> i1 : Integrable (fun w => f w * f w) volume
  have i2 (a) := (dec_quartic hf.bd a).int (dec_quartic hf.bd a)
  --> i2 : ∀ (a : Fin 4), Integrable (fun w => quartic a f w * quartic a f w) volume
  have s0 (a) : HasSum _ (∫ w, osc a w) := oscillator hf a
  --> s0 : ∀ (a : Fin 4), HasSum (fun n => (↑(n a) + 1 / 2) * co f n ^ 2) (∫ (w : R4), osc a w)
  clear_value osc
  simp (disch := fun_prop) only [e, integral_add, integral_const_mul]
  --> ⊢ 0 ≤ (omega * ((∫ (a : R4), osc 0 a) + ∫ (a : R4), osc 1 a) + ((∫ (a : R4), osc 2 a) + ∫ (a : R4), osc 3 a) + (2 * offset - E) * ∫ (a : R4), f a * f a) + ((1 / (32 * omega ^ 2 * d ^ 2) * ∫ (a : R4), quartic 0 f a * quartic 0 f a) + 1 / (32 * omega ^ 2 * d ^ 2) * ∫ (a : R4), quartic 1 f a * quartic 1 f a)
  have b0 := box_le (((((s0 0).add (s0 1)).mul_left omega).add ((s0 2).add (s0 3))).add ((parseval hf.bd).mul_left (2 * offset - E)))
    modes modes modes fun n hn => by
      --> n : N4;  hn : modes ≤ n 0 ∨ modes ≤ n 1 ∨ modes ≤ n 2 ∨ modes ≤ n 3
      --> ⊢ 0 ≤ omega * ((↑(n 0) + 1 / 2) * co f n ^ 2 + (↑(n 1) + 1 / 2) * co f n ^ 2) + ((↑(n 2) + 1 / 2) * co f n ^ 2 + (↑(n 3) + 1 / 2) * co f n ^ 2) + (2 * offset - E) * co f n ^ 2
      have : (modes : ℝ) ≤ n 0 + n 1 + n 2 + n 3 := by norm_cast; /-> ⊢ modes ≤ n 0 + n 1 + n 2 + n 3 -/ omega
      have h0 : (0 : ℝ) ≤ n 0 + n 1 := by positivity
      have : 0 ≤ omega * (n 0 + n 1 + 1) + n 2 + n 3 + 1 + 2 * offset - E := by nlinarith
      linarith [mul_nonneg this (sq_nonneg (co f n))]
  have b1 := box_le ((parseval (dec_quartic hf.bd 0)).mul_left _) (modes - 2) modes modes fun _ _ => mul_nonneg hγ (sq_nonneg _)
  --> b1 : ∑ k ∈ range modes, ∑ l ∈ range modes, ∑ a ∈ range (modes - 2), ∑ b ∈ range modes, 1 / (32 * omega ^ 2 * d ^ 2) * co (quartic 0 f) ![a, b, k, l] ^ 2 ≤ 1 / (32 * omega ^ 2 * d ^ 2) * ∫ (w : R4), quartic 0 f w * quartic 0 f w
  have b2 := box_le ((parseval (dec_quartic hf.bd 1)).mul_left _) modes (modes - 2) modes fun _ _ => mul_nonneg hγ (sq_nonneg _)
  --> b2 : ∑ k ∈ range modes, ∑ l ∈ range modes, ∑ a ∈ range modes, ∑ b ∈ range (modes - 2), 1 / (32 * omega ^ 2 * d ^ 2) * co (quartic 1 f) ![a, b, k, l] ^ 2 ≤ 1 / (32 * omega ^ 2 * d ^ 2) * ∫ (w : R4), quartic 1 f w * quartic 1 f w
  refine le_trans ?_ (add_le_add b0 (add_le_add b1 b2))
  rw [← sum_add_distrib, ← sum_add_distrib]
  refine sum_nonneg fun k hk => ?_
  --> k : ℕ;  hk : k ∈ range modes  ⊢ (long)
  rw [← sum_add_distrib, ← sum_add_distrib]
  refine sum_nonneg fun l hl => ?_
  --> l : ℕ;  hl : l ∈ range modes  ⊢ (long)
  have := O.pair (fun a b => co f ![a, b, k, l]) (E - (k + l + 1)) fun i hi j hj hij =>
    h i hi j hj k (mem_range.1 hk) l (mem_range.1 hl) (by
      --> i : ℕ;  hi : i < modes;  j : ℕ;  hj : j < modes
      --> hij : level i + level j < theta ^ 2 * (E - (↑k + ↑l + 1))
      --> ⊢ level i + level j + ↑k + ↑l + 1 < theta ^ 2 * E
      have h1 : 1 ≤ theta ^ 2 := one_le_pow₀ O.theta_ge
      have h2 : (0 : ℝ) ≤ k + l + 1 := by positivity
      linarith [mul_le_mul_of_nonneg_right h1 h2])
  --> this : (E - (↑k + ↑l + 1)) * ∑ a ∈ range modes, ∑ b ∈ range modes, co f ![a, b, k, l] ^ 2 ≤ (∑ b ∈ range modes, wellForm fun a => co f ![a, b, k, l]) + ∑ a ∈ range modes, wellForm fun b => co f ![a, b, k, l]
  --> ⊢ (long)
  simp only [wellForm, sum_add_distrib] at this
  have q0 : ∑ a ∈ range (modes - 2), ∑ b ∈ range modes, 1 / (32 * omega ^ 2 * d ^ 2) * co (quartic 0 f) ![a, b, k, l] ^ 2 =
      ∑ b ∈ range modes, ∑ n ∈ range (modes - 2), 1 / (32 * omega ^ 2 * d ^ 2) * (∑ a ∈ range modes, factor n a * co f ![a, b, k, l]) ^ 2 := by
    rw [sum_comm]
    --> ⊢ ∑ y ∈ range modes, ∑ x ∈ range (modes - 2), 1 / (32 * omega ^ 2 * d ^ 2) * co (quartic 0 f) ![x, y, k, l] ^ 2 = …
    refine sum_congr rfl fun b _ => sum_congr rfl fun n hn => ?_
    --> b : ℕ;  x✝ : b ∈ range modes;  n : ℕ;  hn : n ∈ range (modes - 2)
    --> ⊢ 1 / (32 * omega ^ 2 * d ^ 2) * co (quartic 0 f) ![n, b, k, l] ^ 2 = …
    rw [co_quartic hf.bd _ _ (mem_range.1 hn)]
    --> ⊢ 1 / (32 * omega ^ 2 * d ^ 2) * (∑ b_1 ∈ range modes, factor (![n, b, k, l] 0) b_1 * co f (Function.update ![n, b, k, l] 0 b_1)) ^ 2 = …
    congr! 5 with a; ext t; /-> a : ℕ;  a✝ : a ∈ range modes;  t : Fin 4  ⊢ Function.update ![n, b, k, l] 0 a t = ![a, b, k, l] t -/ fin_cases t <;> rfl
  have q1 : ∑ a ∈ range modes, ∑ b ∈ range (modes - 2), 1 / (32 * omega ^ 2 * d ^ 2) * co (quartic 1 f) ![a, b, k, l] ^ 2 =
      ∑ a ∈ range modes, ∑ n ∈ range (modes - 2), 1 / (32 * omega ^ 2 * d ^ 2) * (∑ b ∈ range modes, factor n b * co f ![a, b, k, l]) ^ 2 := by
    refine sum_congr rfl fun b _ => sum_congr rfl fun n hn => ?_
    --> b : ℕ;  x✝ : b ∈ range modes;  n : ℕ;  hn : n ∈ range (modes - 2)
    --> ⊢ 1 / (32 * omega ^ 2 * d ^ 2) * co (quartic 1 f) ![b, n, k, l] ^ 2 = 1 / (32 * omega ^ 2 * d ^ 2) * (∑ b_1 ∈ range modes, factor n b_1 * co f ![b, b_1, k, l]) ^ 2
    rw [co_quartic hf.bd _ _ (mem_range.1 hn)]
    --> ⊢ 1 / (32 * omega ^ 2 * d ^ 2) * (∑ b_1 ∈ range modes, factor (![b, n, k, l] 1) b_1 * co f (Function.update ![b, n, k, l] 1 b_1)) ^ 2 = …
    congr! 5 with a; ext t; /-> a : ℕ;  a✝ : a ∈ range modes;  t : Fin 4  ⊢ Function.update ![b, n, k, l] 1 a t = ![b, a, k, l] t -/ fin_cases t <;> rfl
  rw [← q0, ← q1] at this
  have q2 : ∑ b ∈ range modes, ∑ a ∈ range modes, (omega * (a + 1 / 2) + offset) * co f ![a, b, k, l] ^ 2 +
      ∑ a ∈ range modes, ∑ b ∈ range modes, (omega * (b + 1 / 2) + offset) * co f ![a, b, k, l] ^ 2 -
      (E - (k + l + 1)) * ∑ a ∈ range modes, ∑ b ∈ range modes, co f ![a, b, k, l] ^ 2 =
      ∑ a ∈ range modes, ∑ b ∈ range modes, (omega * ((a + 1 / 2) * co f ![a, b, k, l] ^ 2 + (b + 1 / 2) * co f ![a, b, k, l] ^ 2) +
        ((k + 1 / 2) * co f ![a, b, k, l] ^ 2 + (l + 1 / 2) * co f ![a, b, k, l] ^ 2) + (2 * offset - E) * co f ![a, b, k, l] ^ 2) := by
    rw [sum_comm]
    --> ⊢ ∑ y ∈ range modes, ∑ x ∈ range modes, (omega * (↑y + 1 / 2) + offset) * co f ![y, x, k, l] ^ 2 + … - … = …
    simp only [mul_sum, ← sum_add_distrib, ← sum_sub_distrib]
    --> ⊢ ∑ x ∈ range modes, ∑ x_1 ∈ range modes, ((omega * (↑x + 1 / 2) + offset) * co f ![x, x_1, k, l] ^ 2 + (omega * (↑x_1 + 1 / 2) + offset) * co f ![x, x_1, k, l] ^ 2 - (E - (↑k + ↑l + 1)) * co f ![x, x_1, k, l] ^ 2) = …
    exact sum_congr rfl fun _ _ => sum_congr rfl fun _ _ => by ring
  simp only [Matrix.cons_val]
  linarith

lemma component_symm {s ψ} (hψ : Test s ψ) (i j k l) : component ψ j i l k = s * component ψ i j k l := by
  have e (a b) : co (fun w => ψ (stretch w)) ![b, a, l, k] = s * co (fun w => ψ (stretch w)) ![a, b, k, l] := by
    let π : Equiv.Perm (Fin 4) := ⟨![1, 0, 3, 2], ![1, 0, 3, 2], by decide, by decide⟩
    rw [← co_smul, co, co, ← (volume_preserving_arrowCongr' π (MeasurableEquiv.refl ℝ) (MeasurePreserving.id _)).integral_comp']
    --> ⊢ (√(nrm ![b, a, l, k]))⁻¹ * ∫ (x : Fin 4 → ℝ), Φ ![b, a, l, k] ((MeasurableEquiv.arrowCongr' π (MeasurableEquiv.refl ℝ)) x) * ψ (stretch ((MeasurableEquiv.arrowCongr' π (MeasurableEquiv.refl ℝ)) x)) ∂volume = (√(nrm ![a, b, k, l]))⁻¹ * ∫ (w : R4), Φ ![a, b, k, l] w * (s * ψ (stretch w))
    congr 2
    --> ⊢ √(nrm ![b, a, l, k]) = √(nrm ![a, b, k, l])
    · congr 1; simp only [nrm, Fin.prod_univ_four, Matrix.cons_val]; /-> ⊢ root * ↑b.factorial * (root * ↑a.factorial) * (root * ↑l.factorial) * (root * ↑k.factorial) = root * ↑a.factorial * (root * ↑b.factorial) * (root * ↑k.factorial) * (root * ↑l.factorial) -/ ring
    --> ⊢ (fun x => …) = fun w => …
    · ext w
      --> w : Fin 4 → ℝ  ⊢ Φ ![b, a, l, k] (… w) * ψ (stretch (… w)) = …
      have : MeasurableEquiv.arrowCongr' π (MeasurableEquiv.refl ℝ) w = ![w 1, w 0, w 3, w 2] := by ext a; /-> a : Fin 4  ⊢ (MeasurableEquiv.arrowCongr' π (MeasurableEquiv.refl ℝ)) w a = ![w 1, w 0, w 3, w 2] a -/ fin_cases a <;> rfl
      rw [this, ← hψ.3]
      --> ⊢ Φ ![b, a, l, k] ![w 1, w 0, w 3, w 2] * ψ (stretch ![w 1, w 0, w 3, w 2]) = Φ ![a, b, k, l] w * ψ (stretch w ∘ ⇑(Equiv.swap 0 1))
      simp only [stretch, pt_swap, Φ, Fin.prod_univ_four, Matrix.cons_val]; /-> ⊢ herm b (w 1) * herm a (w 0) * herm l (w 3) * herm k (w 2) * ψ (pt (√(1 / (2 * omega)) * w 1) (√(1 / 2) * w 3) (√(1 / (2 * omega)) * w 0) (√(1 / 2) * w 2)) = herm a (w 0) * herm b (w 1) * herm k (w 2) * herm l (w 3) * ψ (pt (√(1 / (2 * omega)) * w 1) (√(1 / 2) * w 3) (√(1 / (2 * omega)) * w 0) (√(1 / 2) * w 2)) -/ ring
  unfold component
  --> ⊢ (along j fun a => along i fun b => co (fun w => ψ (stretch w)) ![a, b, l, k]) = s * along i fun a => along j fun b => co (fun w => ψ (stretch w)) ![a, b, k, l]
  rw [← along_comm]
  --> ⊢ (along i fun b => along j fun a => …) = …
  conv_lhs => enter [2, a, 2, b]; rw [e]
  --> ⊢ (along i fun a => along j fun b => s * …) = s * along i fun a => along j fun b => co (fun w => ψ (stretch w)) ![a, b, k, l]
  simp only [along, mul_sum, mul_left_comm]

/-- Among more than `below s` states, some combination has `H₀ ≥ lower s`. -/
theorem Orbitals.index (O : Orbitals) {s : ℕ} (hs : s < 2) (hE : lower s ≤ modes + 2 * offset) {n : ℕ} (hn : below s ≤ n)
    (ψ : Fin (n + 1) → Z → ℝ) (hψ : ∀ i, Test ((-1) ^ s) (ψ i)) :
    ∃ x : Fin (n + 1) → ℝ, ‖x‖ = 1 ∧ 0 ≤ free (lower s) fun z => ∑ i, x i * ψ i z := by
  let low := (range modes ×ˢ range modes ×ˢ range modes ×ˢ range modes).filter fun p =>
    level p.1 + level p.2.1 + p.2.2.1 + p.2.2.2 + 1 < theta ^ 2 * lower s ∧ (p.1 < p.2.1 ∨ p.1 = p.2.1 ∧ p.2.2.1 + s ≤ p.2.2.2)
  have hc : low.card = below s := by
    simp only [low, card_filter, sum_product, below]
    refine sum_congr rfl fun i _ => sum_congr rfl fun j _ => ?_
    --> i : ℕ;  x✝¹ : i ∈ range modes;  j : ℕ;  x✝ : j ∈ range modes
    --> ⊢ (∑ x ∈ range modes, ∑ x_1 ∈ range modes, if level i + level j + ↑x + ↑x_1 + 1 < theta ^ 2 * lower s ∧ (i < j ∨ i = j ∧ x + s ≤ x_1) then 1 else 0) = if level i + level j < theta ^ 2 * lower s then ∑ k ∈ range modes, ∑ l ∈ range modes, if level i + level j + ↑k + ↑l + 1 < theta ^ 2 * lower s ∧ (i < j ∨ i = j ∧ k + s ≤ l) then 1 else 0 else 0
    split_ifs with h
    --> h : level i + level j < theta ^ 2 * lower s
    --> ⊢ (∑ x ∈ range modes, ∑ x_1 ∈ range modes, if level i + level j + ↑x + ↑x_1 + 1 < theta ^ 2 * lower s ∧ (i < j ∨ i = j ∧ x + s ≤ x_1) then 1 else 0) = ∑ k ∈ range modes, ∑ l ∈ range modes, if level i + level j + ↑k + ↑l + 1 < theta ^ 2 * lower s ∧ (i < j ∨ i = j ∧ k + s ≤ l) then 1 else 0
    · rfl
    --> h : ¬level i + level j < theta ^ 2 * lower s
    --> ⊢ (∑ x ∈ range modes, ∑ x_1 ∈ range modes, if level i + level j + ↑x + ↑x_1 + 1 < theta ^ 2 * lower s ∧ (i < j ∨ i = j ∧ x + s ≤ x_1) then 1 else 0) = 0
    · exact sum_eq_zero fun k _ => sum_eq_zero fun l _ => if_neg fun h' =>
        h (by linarith [h'.1, k.cast_nonneg (α := ℝ), l.cast_nonneg (α := ℝ)])
  have lin (t : Finset (Fin (n + 1))) (x : Fin (n + 1) → ℝ) (i j k l) :
      component (fun z => ∑ m ∈ t, x m * ψ m z) i j k l = ∑ m ∈ t, x m * component (ψ m) i j k l := by
    induction t using Finset.cons_induction with
    --> ⊢ component (fun z => ∑ m ∈ ∅, x m * ψ m z) i j k l = ∑ m ∈ ∅, x m * component (ψ m) i j k l
    | empty => simp [component, along, co]
    | cons m t hm ih =>
      --> m : Fin (n + 1);  hm : m ∉ t
      --> ih : component (fun z => ∑ m ∈ t, x m * ψ m z) i j k l = ∑ m ∈ t, x m * component (ψ m) i j k l
      --> ⊢ component (fun z => ∑ m ∈ cons m t hm, x m * ψ m z) i j k l = ∑ m ∈ cons m t hm, x m * component (ψ m) i j k l
      simp only [sum_cons]
      --> ⊢ component (fun z => x m * ψ m z + ∑ m ∈ t, x m * ψ m z) i j k l = x m * component (ψ m) i j k l + ∑ m ∈ t, x m * component (ψ m) i j k l
      rw [← ih]
      --> ⊢ … = x m * component (ψ m) i j k l + component (fun z => ∑ m ∈ t, x m * ψ m z) i j k l
      simp only [component, co_add (O.dec ((hψ m).smul (x m))).bd (O.dec (Test.sum t x hψ)).bd, co_smul, along, mul_add,
        sum_add_distrib, mul_sum, mul_left_comm]
  obtain ⟨y, hy, m, hm⟩ := Fintype.not_linearIndependent_iff.1 fun h : LinearIndependent ℝ
    (fun m (p : low) => component (ψ m) p.1.1 p.1.2.1 p.1.2.2.1 p.1.2.2.2) => by
      --> h : LinearIndependent ℝ fun m p => component (ψ m) (↑p).1 (↑p).2.1 (↑p).2.2.1 (↑p).2.2.2  ⊢ False
      have := h.fintype_card_le_finrank
      --> this : Fintype.card (Fin (n + 1)) ≤ Module.finrank ℝ (↥low → ℝ)
      simp only [Fintype.card_fin, Module.finrank_fintype_fun_eq_card, Fintype.card_coe] at this
      --> this : n + 1 ≤ #low
      omega
  --> y : Fin (n + 1) → ℝ
  --> hy : (∑ i, y i • fun p => component (ψ i) (↑p).1 (↑p).2.1 (↑p).2.2.1 (↑p).2.2.2) = 0;  m : Fin (n + 1)
  --> hm : y m ≠ 0
  have hT := Test.sum univ (‖y‖⁻¹ • y) hψ
  --> hT : Test ((-1) ^ s) fun z => ∑ i, (‖y‖⁻¹ • y) i * ψ i z
  refine ⟨‖y‖⁻¹ • y, norm_smul_inv_norm (𝕜 := ℝ) fun h => hm (congrFun h m), O.free_nonneg hT hE ?_⟩
  --> ⊢ ∀ i < modes, ∀ j < modes, ∀ k < modes, ∀ l < modes, level i + level j + ↑k + ↑l + 1 < theta ^ 2 * lower s → component (fun z => ∑ i, (‖y‖⁻¹ • y) i * ψ i z) i j k l = 0
  have zero (i j k l) (h : (i, j, k, l) ∈ low) : component (fun z => ∑ m, (‖y‖⁻¹ • y) m * ψ m z) i j k l = 0 := by
    have := congrFun hy ⟨_, h⟩
    --> this : (∑ i, y i • fun p => component (ψ i) (↑p).1 (↑p).2.1 (↑p).2.2.1 (↑p).2.2.2) ⟨(i, j, k, l), h⟩ = 0 ⟨(i, j, k, l), h⟩
    simp only [Finset.sum_apply, Pi.smul_apply, smul_eq_mul, Pi.zero_apply] at this
    --> this : ∑ x, y x * component (ψ x) i j k l = 0
    rw [lin]
    --> ⊢ ∑ m, (‖y‖⁻¹ • y) m * component (ψ m) i j k l = 0
    simp only [Pi.smul_apply, smul_eq_mul, mul_assoc, ← mul_sum, this, mul_zero]
  simp only [low, mem_filter, mem_product, mem_range] at zero
  --> zero : ∀ (i j k l : ℕ), (i < modes ∧ j < modes ∧ k < modes ∧ l < modes) ∧ level i + level j + ↑k + ↑l + 1 < theta ^ 2 * lower s ∧ (i < j ∨ i = j ∧ k + s ≤ l) → …
  intro i hi j hj k hk l hl h
  --> i : ℕ;  hi : i < modes;  j : ℕ;  hj : j < modes;  k : ℕ;  hk : k < modes;  l : ℕ;  hl : l < modes
  --> h : level i + level j + ↑k + ↑l + 1 < theta ^ 2 * lower s
  by_cases h1 : i < j ∨ i = j ∧ k + s ≤ l
  --> h1 : i < j ∨ i = j ∧ k + s ≤ l
  · exact zero _ _ _ _ ⟨⟨hi, hj, hk, hl⟩, h, h1⟩
  --> h1 : ¬(i < j ∨ i = j ∧ k + s ≤ l)
  by_cases h2 : j < i ∨ j = i ∧ l + s ≤ k
  --> h2 : j < i ∨ j = i ∧ l + s ≤ k
  · rw [component_symm hT, zero _ _ _ _ ⟨⟨hj, hi, hl, hk⟩, by linarith, h2⟩, mul_zero]
  --> h2 : ¬(j < i ∨ j = i ∧ l + s ≤ k)
  obtain ⟨rfl, rfl, rfl⟩ : i = j ∧ k = l ∧ s = 1 := by omega
  --> ⊢ component (fun z => ∑ i, (‖y‖⁻¹ • y) i * ψ i z) i i k k = 0
  linarith [component_symm hT i i k k]

end Dot
end

/-! ## Levi-Civita's coordinates, in which the repulsion becomes a constant -/
noncomputable section
namespace Dot
open Numerics

structure Positive : Prop where
  hd : 0 < d
  hk : 0 < kappa
  hP : 0 < scaleP
  hB : 0 < scaleB

lemma Positive.ha (h : Positive) : 0 < a2 := div_pos (pow_pos h.hd 2) h.hP
lemma Positive.hb (h : Positive) : 0 < b2 := mul_pos h.hB h.ha
lemma Positive.hmu (h : Positive) : 0 < mu := by have := h.ha; have := h.hd; unfold mu; /-> this✝ : 0 < a2;  this : 0 < d  ⊢ 0 < 4 * d ^ 2 / a2 ^ 2 -/ positivity
lemma Positive.hg (h : Positive) : 0 < g := by have := h.hb; have := h.hk; have := h.hmu; unfold g; /-> this✝¹ : 0 < b2;  this✝ : 0 < kappa;  this : 0 < mu  ⊢ 0 < mu * kappa / (2 * √b2) -/ positivity

def q (w : R4) : ℝ := w 2 ^ 2 + w 3 ^ 2
def square (w : R4) : R4 := ![w 0, w 1, w 2 * w 2 + -1 * (w 3 * w 3), 2 * (w 2 * w 3)]
def rel (z : R4) : Z := pt (√a2 * z 0 + √b2 * z 2) (1 / 2 * z 1 + √b2 * z 3) (√a2 * z 0 + -√b2 * z 2) (1 / 2 * z 1 + -√b2 * z 3)
def LC (w : R4) : Z := pt (√a2 * w 0 + √b2 * (w 2 * w 2 + -1 * (w 3 * w 3))) (1 / 2 * w 1 + √b2 * (2 * (w 2 * w 3)))
  (√a2 * w 0 + -√b2 * (w 2 * w 2 + -1 * (w 3 * w 3))) (1 / 2 * w 1 + -√b2 * (2 * (w 2 * w 3)))

lemma LC_eq (w) : LC w = rel (square w) := by simp only [LC, rel, square, Matrix.cons_val]
lemma q_nonneg (w) : 0 ≤ q w := by unfold q; /-> ⊢ 0 ≤ w 2 ^ 2 + w 3 ^ 2 -/ positivity
lemma ae_ne (a : Fin 4) : ∀ᵐ w : R4, w a ≠ 0 := Measure.ae_eval_ne (fun _ => volume) a 0

lemma square_onto (z : R4) : ∃ w, square w = z := by
  obtain ⟨r, h⟩ := IsAlgClosed.exists_eq_mul_self (⟨z 2, z 3⟩ : ℂ)
  --> r : ℂ;  h : { re := z 2, im := z 3 } = r * r
  simp only [Complex.ext_iff, Complex.mul_re, Complex.mul_im] at h
  --> h : z 2 = r.re * r.re - r.im * r.im ∧ z 3 = r.re * r.im + r.im * r.re
  refine ⟨![z 0, z 1, r.re, r.im], ?_⟩
  --> ⊢ square ![z 0, z 1, r.re, r.im] = z
  ext a; /-> a : Fin 4  ⊢ square ![z 0, z 1, r.re, r.im] a = z a -/ fin_cases a <;> simp [square] <;> linarith [h.1, h.2]

lemma half_change (F : R4 → ℝ) {σ : ℝ} (hσ : σ ≠ 0) : ∫ z, F z = ∫ w in {w : R4 | 0 < σ * w 2}, 4 * (q w * F (square w)) := by
  let J (w : R4) : Matrix (Fin 4) (Fin 4) ℝ := !![1, 0, 0, 0; 0, 1, 0, 0; 0, 0, 2 * w 2, -2 * w 3; 0, 0, 2 * w 3, 2 * w 2]
  have hJ (w) : HasFDerivAt square (Matrix.toLin' (J w)).toContinuousLinearMap w := by
    have c (a) := hasFDerivAt_apply (𝕜 := ℝ) a w
    --> c : ∀ (a : Fin 4), HasFDerivAt (fun f => f a) (ContinuousLinearMap.proj a) w
    refine hasFDerivAt_pi'' fun a => ?_
    --> a : Fin 4
    --> ⊢ HasFDerivAt (fun x => square x a) (ContinuousLinearMap.proj a ∘SL LinearMap.toContinuousLinearMap (Matrix.toLin' (J w))) w
    fin_cases a
    --> ⊢ HasFDerivAt (fun x => square x ((fun i => i) ⟨0, ⋯⟩)) (ContinuousLinearMap.proj ((fun i => i) ⟨0, ⋯⟩) ∘SL …) w
    · exact (c 0).congr_fderiv (by ext v; /-> v : Fin 4 → ℝ  ⊢ (ContinuousLinearMap.proj 0) v = … v -/ simp [J, dotProduct, Fin.sum_univ_four])
    --> ⊢ HasFDerivAt (fun x => square x ((fun i => i) ⟨1, ⋯⟩)) (ContinuousLinearMap.proj ((fun i => i) ⟨1, ⋯⟩) ∘SL …) w
    · exact (c 1).congr_fderiv (by ext v; /-> v : Fin 4 → ℝ  ⊢ (ContinuousLinearMap.proj 1) v = … v -/ simp [J, dotProduct, Fin.sum_univ_four])
    --> ⊢ HasFDerivAt (fun x => square x ((fun i => i) ⟨2, ⋯⟩)) (ContinuousLinearMap.proj ((fun i => i) ⟨2, ⋯⟩) ∘SL …) w
    · exact (((c 2).mul (c 2)).add (((c 3).mul (c 3)).const_mul (-1))).congr_fderiv (by ext v; simp [J, dotProduct, Fin.sum_univ_four]; /-> v : Fin 4 → ℝ  ⊢ w 2 * v 2 + w 2 * v 2 + (-(w 3 * v 3) + -(w 3 * v 3)) = 2 * w 2 * v 2 + -(2 * w 3 * v 3) -/ ring)
    --> ⊢ HasFDerivAt (fun x => square x ((fun i => i) ⟨3, ⋯⟩)) (ContinuousLinearMap.proj ((fun i => i) ⟨3, ⋯⟩) ∘SL …) w
    · exact (((c 2).mul (c 3)).const_mul 2).congr_fderiv (by ext v; simp [J, dotProduct, Fin.sum_univ_four]; /-> v : Fin 4 → ℝ  ⊢ 2 * (w 2 * v 3) + 2 * (w 3 * v 2) = 2 * w 3 * v 2 + 2 * w 2 * v 3 -/ ring)
  have hdet (w) : |(Matrix.toLin' (J w)).toContinuousLinearMap.det| = 4 * q w := by
    rw [← abs_of_nonneg (mul_nonneg zero_le_four (q_nonneg w)), LinearMap.det_toContinuousLinearMap, LinearMap.det_toLin']
    --> ⊢ |(J w).det| = |4 * q w|
    congr 1
    --> ⊢ (J w).det = 4 * q w
    simp [J, Matrix.det_succ_row_zero, Fin.sum_univ_succ, q]; /-> ⊢ 2 * w 2 * (2 * w 2) + 2 * w 3 * (2 * w 3) = 4 * (w 2 ^ 2 + w 3 ^ 2) -/ ring
  have := integral_image_eq_integral_abs_det_fderiv_smul volume (s := {w : R4 | 0 < σ * w 2})
    (measurableSet_lt (by fun_prop) (by fun_prop)) (fun w _ => (hJ w).hasFDerivWithinAt) (fun v hv w hw h => ?_) F
  --> this : ∫ (x : R4) in square '' {w | 0 < σ * w 2}, F x = ∫ (x : R4) in {w | 0 < σ * w 2}, |(LinearMap.toContinuousLinearMap (Matrix.toLin' (J x))).det| • F (square x)
  · simp only [hdet, smul_eq_mul, mul_assoc] at this
    --> this : ∫ (x : R4) in square '' {w | 0 < σ * w 2}, F x = ∫ (x : R4) in {w | 0 < σ * w 2}, 4 * (q x * F (square x))
    rw [← this, Measure.restrict_eq_self_of_ae_mem]
    --> ⊢ ∀ᵐ (x : R4), x ∈ square '' {w | 0 < σ * w 2}
    filter_upwards [ae_ne 3] with z hz
    --> z : R4;  hz : z 3 ≠ 0  ⊢ z ∈ square '' {w | 0 < σ * w 2}
    obtain ⟨w, rfl⟩ := square_onto z
    --> w : R4;  hz : square w 3 ≠ 0  ⊢ square w ∈ square '' {w | 0 < σ * w 2}
    have : σ * w 2 ≠ 0 := mul_ne_zero hσ fun h => hz (by simp [square, h])
    rcases this.lt_or_gt with h | h
    --> h : σ * w 2 < 0
    · exact ⟨![w 0, w 1, -w 2, -w 3], by simpa using h, by simp [square]⟩
    --> h : 0 < σ * w 2
    · exact ⟨w, h, rfl⟩
  --> v : R4;  hv : v ∈ {w | 0 < σ * w 2};  w : R4;  hw : w ∈ {w | 0 < σ * w 2};  h : square v = square w
  --> ⊢ v = w
  · simp only [square, Matrix.vecCons_inj] at h
    --> h : v 0 = w 0 ∧ v 1 = w 1 ∧ v 2 * v 2 + -1 * (v 3 * v 3) = w 2 * w 2 + -1 * (w 3 * w 3) ∧ 2 * (v 2 * v 3) = 2 * (w 2 * w 3) ∧ True
    obtain ⟨h0, h1, h2, h3, -⟩ := h
    --> h0 : v 0 = w 0;  h1 : v 1 = w 1;  h2 : v 2 * v 2 + -1 * (v 3 * v 3) = w 2 * w 2 + -1 * (w 3 * w 3)
    --> h3 : 2 * (v 2 * v 3) = 2 * (w 2 * w 3)
    have : (⟨v 2, v 3⟩ : ℂ) * ⟨v 2, v 3⟩ = ⟨w 2, w 3⟩ * ⟨w 2, w 3⟩ := by
      simp only [Complex.ext_iff, Complex.mul_re, Complex.mul_im]; /-> ⊢ v 2 * v 2 - v 3 * v 3 = w 2 * w 2 - w 3 * w 3 ∧ v 2 * v 3 + v 3 * v 2 = w 2 * w 3 + w 3 * w 2 -/ constructor <;> linarith
    rcases mul_self_eq_mul_self_iff.1 this with h | h <;> simp only [Complex.ext_iff, Complex.neg_re] at h
    --> h : v 2 = w 2 ∧ v 3 = w 3
    · ext a; /-> a : Fin 4  ⊢ v a = w a -/ fin_cases a <;> simp [h0, h1, h]
    --> h : v 2 = -w 2 ∧ v 3 = (-{ re := w 2, im := w 3 }).im
    · simp only [Set.mem_ofPred_eq, h.1] at hv hw; /-> hw : 0 < σ * w 2;  hv : 0 < σ * -w 2 -/ linarith

lemma square_change (F : R4 → ℝ) (h : Integrable fun w => q w * F (square w)) : ∫ z, F z = 2 * ∫ w, q w * F (square w) := by
  have := integral_add_compl (s := {w : R4 | 0 < 1 * w 2}) (measurableSet_lt (by fun_prop) (by fun_prop)) (h.const_mul 4)
  --> this : (∫ (x : R4) in {w | 0 < 1 * w 2}, 4 * (q x * F (square x))) + ∫ (x : R4) in {w | 0 < 1 * w 2}ᶜ, 4 * (q x * F (square x)) = ∫ (x : R4), 4 * (q x * F (square x))
  rw [← half_change F one_ne_zero, setIntegral_congr_set (t := {w : R4 | 0 < -1 * w 2}), ← half_change F (by norm_num),
    integral_const_mul] at this
  --> this : (∫ (z : R4), F z) + ∫ (z : R4), F z = 4 * ∫ (a : R4), q a * F (square a)
  · linarith
  --> this : (∫ (z : R4), F z) + … = …  ⊢ {w | 0 < 1 * w 2}ᶜ =ᵐ[volume] {w | 0 < -1 * w 2}
  · refine Filter.eventuallyEq_set.2 ?_
    --> ⊢ ∀ᵐ (x : R4), x ∈ {w | 0 < 1 * w 2}ᶜ ↔ x ∈ {w | 0 < -1 * w 2}
    filter_upwards [ae_ne 2] with w hw
    --> w : R4;  hw : w 2 ≠ 0  ⊢ w ∈ {w | 0 < 1 * w 2}ᶜ ↔ 0 < -1 * w 2
    simpa using hw.le_iff_lt

lemma Positive.change (h : Positive) : Function.Surjective LC ∧ ∃ C : ℝ, 0 < C ∧ ∀ (F : Z → ℝ) (G : R4 → ℝ), Integrable G →
    (∀ w, 0 < q w → mu * q w * F (LC w) = G w) → ∫ z, F z = C * ∫ w, G w := by
  have h1 := (Real.sqrt_pos.2 h.ha).ne'
  --> h1 : √a2 ≠ 0
  have h2 := (Real.sqrt_pos.2 h.hb).ne'
  --> h2 : √b2 ≠ 0
  have hm := h.hmu
  --> hm : 0 < mu
  obtain ⟨hs, -, C, hC, hI⟩ := linear_change (e := rel) ⟨fun x y => by simp only [rel, pt, Pi.add_apply]; /-> x y : R4  ⊢ (long) -/ module,
    fun c x => by simp only [rel, pt, Pi.smul_apply, smul_eq_mul]; module⟩ fun w h => by
    --> w : R4;  h : rel w = 0  ⊢ w = 0
    have e (i k) : rel w i k = 0 := by simp [h]
    simp only [Fin.forall_fin_two, rel, pt00, pt01, pt10, pt11] at e
    --> e : (√a2 * w 0 + √b2 * w 2 = 0 ∧ 1 / 2 * w 1 + √b2 * w 3 = 0) ∧ √a2 * w 0 + -√b2 * w 2 = 0 ∧ 1 / 2 * w 1 + -√b2 * w 3 = 0
    obtain ⟨⟨e0, e1⟩, e2, e3⟩ := e
    --> e0 : √a2 * w 0 + √b2 * w 2 = 0;  e1 : 1 / 2 * w 1 + √b2 * w 3 = 0;  e2 : √a2 * w 0 + -√b2 * w 2 = 0
    --> e3 : 1 / 2 * w 1 + -√b2 * w 3 = 0
    have : w 0 = 0 ∧ w 1 = 0 ∧ w 2 = 0 ∧ w 3 = 0 := ⟨mul_left_cancel₀ h1 (by linarith), by linarith,
      mul_left_cancel₀ h2 (by linarith), mul_left_cancel₀ h2 (by linarith)⟩
    ext a; fin_cases a <;> simp [this]
  --> hs : Function.Surjective rel;  C : ℝ;  hC : 0 < C
  --> hI : ∀ (F : Z → ℝ), ∫ (z : Z), F z = C * ∫ (w : R4), F (rel w)
  refine ⟨by rw [show LC = rel ∘ square from funext LC_eq]; exact hs.comp square_onto, C * 2 * mu⁻¹, by positivity, fun F G hG e => ?_⟩
  --> F : Z → ℝ;  G : R4 → ℝ;  hG : Integrable G volume
  --> e : ∀ (w : R4), 0 < q w → mu * q w * F (LC w) = G w
  --> ⊢ ∫ (z : Z), F z = C * 2 * mu⁻¹ * ∫ (w : R4), G w
  have ae : (fun w => mu⁻¹ * G w) =ᵐ[volume] fun w => q w * F (rel (square w)) := by
    filter_upwards [ae_ne 2] with w hw
    --> w : R4;  hw : w 2 ≠ 0  ⊢ mu⁻¹ * G w = q w * F (rel (square w))
    rw [← e w (by unfold q; positivity), LC_eq]; /-> ⊢ mu⁻¹ * (mu * q w * F (rel (square w))) = q w * F (rel (square w)) -/ field_simp
  rw [hI, square_change (fun z => F (rel z)) ((hG.const_mul _).congr ae), ← integral_congr_ae ae, integral_const_mul]
  --> ⊢ C * (2 * (mu⁻¹ * ∫ (a : R4), G a)) = C * 2 * mu⁻¹ * ∫ (w : R4), G w
  ring

def mass (a : Fin 4) (w : R4) : ℝ := ![mu / (4 * a2), mu, 0, 0] a * q w + ![0, 0, mu / (16 * b2), mu / (16 * b2)] a

def pot (E : ℝ) (w : R4) : ℝ := q w * ((w 0 ^ 2 - scaleP) ^ 2 + 6 * scaleB * (w 0 ^ 2 - scaleP) * (w 2 ^ 2 - w 3 ^ 2) ^ 2 +
  (scaleB * (w 2 ^ 2 - w 3 ^ 2) ^ 2) ^ 2 + 4 * scaleB * scaleP * q w ^ 2 + mu * (w 1 ^ 2 / 4 - E))

lemma slow_q : Slow q := by unfold q; /-> ⊢ Slow fun w => w 2 ^ 2 + w 3 ^ 2 -/ slow
lemma slow_mass (a) : Slow (mass a) := ((Slow.const _).mul slow_q).add (.const _)
lemma slow_pot (E) : Slow (pot E) := by unfold pot q; /-> ⊢ Slow fun w => (w 2 ^ 2 + w 3 ^ 2) * ((w 0 ^ 2 - scaleP) ^ 2 + 6 * scaleB * (w 0 ^ 2 - scaleP) * (w 2 ^ 2 - w 3 ^ 2) ^ 2 + (scaleB * (w 2 ^ 2 - w 3 ^ 2) ^ 2) ^ 2 + 4 * scaleB * scaleP * (w 2 ^ 2 + w 3 ^ 2) ^ 2 + mu * (w 1 ^ 2 / 4 - E)) -/ slow

def dens (E : ℝ) (f h : R4 → ℝ) (w : R4) : ℝ := ∑ a, mass a w * (D a f w * D a h w) + pot E w * (f w * h w)

/-- The form of `H₀ - E` in these coordinates. -/
def form (E : ℝ) (f h : R4 → ℝ) : ℝ := ∫ w, dens E f h w

lemma form_symm (E f h) : form E f h = form E h f := by simp only [form, dens, mul_comm]

lemma bd_dens (E) {u v f h} (hf : Bd1 1 u f) (hh : Bd1 1 v h) : Bd 2 (fun k => dens E (u k) (v k)) (dens E f h) := by
  have t (a) := (slow_mass a).dec.bd.mul0 ((hf.der a).mul (hh.der a))
  --> t : ∀ (a : Fin 4), Bd (1 + 1) (fun k w => mass a w * (D a (u k) w * D a (v k) w)) fun w => mass a w * (D a f w * D a h w)
  unfold dens
  --> ⊢ Bd 2 (fun k w => ∑ a, mass a w * (D a (u k) w * D a (v k) w) + pot E w * (u k w * v k w)) fun w => ∑ a, mass a w * (D a f w * D a h w) + pot E w * (f w * h w)
  simp only [Fin.sum_univ_four]
  --> ⊢ Bd 2 (fun k w => mass 0 w * (D 0 (u k) w * D 0 (v k) w) + mass 1 w * (D 1 (u k) w * D 1 (v k) w) + mass 2 w * (D 2 (u k) w * D 2 (v k) w) + mass 3 w * (D 3 (u k) w * D 3 (v k) w) + pot E w * (u k w * v k w)) fun w => mass 0 w * (D 0 f w * D 0 h w) + mass 1 w * (D 1 f w * D 1 h w) + mass 2 w * (D 2 f w * D 2 h w) + mass 3 w * (D 3 f w * D 3 h w) + pot E w * (f w * h w)
  exact ((((t 0).add (t 1)).add (t 2)).add (t 3)).add ((slow_pot E).dec.bd.mul0 (hf.bd.mul hh.bd))

/-- The inverse of `rel`. -/
def cS (z : Z) : ℝ := (z 0 0 + z 1 0) / (2 * √a2)
def cT (z : Z) : ℝ := z 0 1 + z 1 1
def cX (z : Z) : ℝ := (z 0 0 - z 1 0) / (2 * √b2)
def cY (z : Z) : ℝ := (z 0 1 - z 1 1) / (2 * √b2)

lemma Positive.coords (h : Positive) (w) :
    cS (LC w) = w 0 ∧ cT (LC w) = w 1 ∧ cX (LC w) = w 2 ^ 2 - w 3 ^ 2 ∧ cY (LC w) = 2 * w 2 * w 3 := by
  have h1 := (Real.sqrt_pos.2 h.ha).ne'
  --> h1 : √a2 ≠ 0
  have h2 := (Real.sqrt_pos.2 h.hb).ne'
  --> h2 : √b2 ≠ 0
  simp only [cS, cT, cX, cY, LC, pt00, pt01, pt10, pt11]
  refine ⟨?_, ?_, ?_, ?_⟩ <;> field_simp <;> ring

lemma Positive.radius (h : Positive) (w) : cX (LC w) ^ 2 + cY (LC w) ^ 2 = q w ^ 2 := by simp only [h.coords, q]; /-> ⊢ (w 2 ^ 2 - w 3 ^ 2) ^ 2 + (2 * w 2 * w 3) ^ 2 = (w 2 ^ 2 + w 3 ^ 2) ^ 2 -/ ring

lemma LC_smooth : ContDiff ℝ (⊤ : ℕ∞) LC := by unfold LC pt; /-> ⊢ ContDiff ℝ ↑⊤ fun w => (√a2 * w 0 + √b2 * (w 2 * w 2 + -1 * (w 3 * w 3))) • unit 0 0 + (1 / 2 * w 1 + √b2 * (2 * (w 2 * w 3))) • unit 0 1 + (√a2 * w 0 + -√b2 * (w 2 * w 2 + -1 * (w 3 * w 3))) • unit 1 0 + (1 / 2 * w 1 + -√b2 * (2 * (w 2 * w 3))) • unit 1 1 -/ fun_prop

lemma compact_ball (R : ℝ) : IsCompact {w : R4 | w 0 ^ 2 + w 1 ^ 2 + q w ≤ R} := by
  refine (isCompact_closedBall (0 : R4) √R).of_isClosed_subset (isClosed_le (by unfold q; fun_prop) continuous_const) fun w hw => ?_
  --> w : R4;  hw : w ∈ {w | w 0 ^ 2 + w 1 ^ 2 + q w ≤ R}  ⊢ w ∈ Metric.closedBall 0 √R
  have := norm_sq_le w
  --> this : ‖w‖ ^ 2 ≤ ∑ a, w a ^ 2
  simp only [Fin.sum_univ_four, q, Set.mem_ofPred_eq] at this hw
  --> hw : w 0 ^ 2 + w 1 ^ 2 + (w 2 ^ 2 + w 3 ^ 2) ≤ R
  --> this : ‖w‖ ^ 2 ≤ w 0 ^ 2 + w 1 ^ 2 + w 2 ^ 2 + w 3 ^ 2
  exact mem_closedBall_zero_iff.2 (Real.le_sqrt_of_sq_le (by linarith))

lemma Positive.dec (h : Positive) {s ψ} (hψ : Test s ψ) : Dec1 1 fun w => ψ (LC w) := by
  obtain ⟨R, hR⟩ := IsCompact.bddAbove_image hψ.2 (f := fun z => cS z ^ 2 + cT z ^ 2 + √(cX z ^ 2 + cY z ^ 2))
    (Continuous.continuousOn (by unfold cS cT cX cY; /-> ⊢ Continuous fun z => (((z 0).ofLp 0 + (z 1).ofLp 0) / (2 * √a2)) ^ 2 + ((z 0).ofLp 1 + (z 1).ofLp 1) ^ 2 + √((((z 0).ofLp 0 - (z 1).ofLp 0) / (2 * √b2)) ^ 2 + (((z 0).ofLp 1 - (z 1).ofLp 1) / (2 * √b2)) ^ 2) -/ fun_prop))
  --> R : ℝ;  hR : R ∈ upperBounds ((fun z => cS z ^ 2 + cT z ^ 2 + √(cX z ^ 2 + cY z ^ 2)) '' tsupport ψ)
  refine .compact (hψ.1.comp LC_smooth) (.of_support_subset_isCompact (compact_ball R) fun w hw => ?_)
  --> w : R4;  hw : w ∈ Function.support fun w => ψ (LC w)  ⊢ w ∈ {w | w 0 ^ 2 + w 1 ^ 2 + q w ≤ R}
  have := hR ⟨LC w, subset_tsupport ψ hw, rfl⟩
  --> this : (fun z => cS z ^ 2 + cT z ^ 2 + √(cX z ^ 2 + cY z ^ 2)) (LC w) ≤ R
  simp only [h.radius, Real.sqrt_sq (q_nonneg w)] at this
  --> this : cS (LC w) ^ 2 + cT (LC w) ^ 2 + q w ≤ R
  simpa [h.coords] using this

lemma Positive.dens_eq (h : Positive) {s ψ} (hψ : Test s ψ) (E w) :
    mu * q w * (kinetic ψ (LC w) + (well (LC w 0) + well (LC w 1) - E) * ψ (LC w) ^ 2) =
      dens E (fun w => ψ (LC w)) (fun w => ψ (LC w)) w := by
  obtain ⟨a, ha, ea⟩ : ∃ a, 0 < a ∧ a2 = a ^ 2 := ⟨_, Real.sqrt_pos.2 h.ha, (Real.sq_sqrt h.ha.le).symm⟩
  obtain ⟨b, hb, eb⟩ : ∃ b, 0 < b ∧ b2 = b ^ 2 := ⟨_, Real.sqrt_pos.2 h.hb, (Real.sq_sqrt h.hb.le).symm⟩
  have hd := h.hd
  --> hd : 0 < d
  have eP : scaleP = d ^ 2 / a ^ 2 := by rw [← ea, a2]; /-> ⊢ scaleP = d ^ 2 / (d ^ 2 / scaleP) -/ field_simp
  have eB : scaleB = b ^ 2 / a ^ 2 := by rw [← eb, b2, ea]; /-> ⊢ scaleB = scaleB * a ^ 2 / a ^ 2 -/ field_simp
  have e1 : mu * q w * (well (LC w 0) + well (LC w 1) - E) = pot E w := by
    simp only [well, LC, pt00, pt01, pt10, pt11, pot, mu, d_eq, q, ea, eb, eP, eB, Real.sqrt_sq ha.le, Real.sqrt_sq hb.le]
    field_simp
    ring
  have hD (a w) := chain hψ.1 (e := LC) (fun _ => rfl) a w
  have e2 : mu * q w * kinetic ψ (LC w) = ∑ a, mass a w * (D a (fun w => ψ (LC w)) w * D a (fun w => ψ (LC w)) w) := by
    simp (disch := fun_prop) only [Fin.sum_univ_four, hD, D_add, D_mul, D_const, D_coord, kinetic_eq, Fin.reduceEq, if_true, if_false,
      mass, Matrix.cons_val, q, ea, eb, Real.sqrt_sq ha.le, Real.sqrt_sq hb.le, mul_zero, zero_mul, add_zero, zero_add]
    field_simp
    ring
  rw [dens, ← e1, ← e2]; /-> ⊢ … = mu * q w * kinetic ψ (LC w) + mu * q w * (well (LC w 0) + well (LC w 1) - E) * (ψ (LC w) * ψ (LC w)) -/ ring

lemma Positive.repulsion (h : Positive) {w} (hw : 0 < q w) : mu * q w * (coupling / ‖LC w 0 - LC w 1‖) = g := by
  have hb := Real.sqrt_pos.2 h.hb
  --> hb : 0 < √b2
  have : ‖LC w 0 - LC w 1‖ = 2 * √b2 * q w := by
    rw [EuclideanSpace.norm_eq, Real.sqrt_eq_iff_mul_self_eq_of_pos (by positivity)]
    --> ⊢ 2 * √b2 * q w * (2 * √b2 * q w) = ∑ i, ‖(LC w 0 - LC w 1).ofLp i‖ ^ 2
    simp only [Fin.sum_univ_two, PiLp.sub_apply, LC, pt00, pt01, pt10, pt11, Real.norm_eq_abs, sq_abs, q]
    --> ⊢ 2 * √b2 * (w 2 ^ 2 + w 3 ^ 2) * (2 * √b2 * (w 2 ^ 2 + w 3 ^ 2)) = (√a2 * w 0 + √b2 * (w 2 * w 2 + -1 * (w 3 * w 3)) - (√a2 * w 0 + -√b2 * (w 2 * w 2 + -1 * (w 3 * w 3)))) ^ 2 + (1 / 2 * w 1 + √b2 * (2 * (w 2 * w 3)) - (1 / 2 * w 1 + -√b2 * (2 * (w 2 * w 3)))) ^ 2
    ring
  rw [this, g, kappa_eq]; /-> ⊢ mu * q w * (kappa / (2 * √b2 * q w)) = mu * kappa / (2 * √b2) -/ field_simp

theorem Positive.forms (h : Positive) {s ψ} (hψ : Test s ψ) (E : ℝ) :
    (0 ≤ free E ψ ↔ 0 ≤ form E (fun w => ψ (LC w)) fun w => ψ (LC w)) ∧
    (E * ∫ x, ψ x ^ 2 ≤ ∫ x, (kinetic ψ x + potential x * ψ x ^ 2) ↔
      0 ≤ (form E (fun w => ψ (LC w)) fun w => ψ (LC w)) + g * ∫ w, ψ (LC w) * ψ (LC w)) := by
  obtain ⟨C, hC, hI⟩ := h.change.2
  --> C : ℝ;  hC : 0 < C
  --> hI : ∀ (F : Z → ℝ) (G : R4 → ℝ), Integrable G volume → (∀ (w : R4), 0 < q w → mu * q w * F (LC w) = G w) → ∫ (z : Z), F z = C * ∫ (w : R4), G w
  have hf := h.dec hψ
  --> hf : Dec1 1 fun w => ψ (LC w)
  have i0 := (bd_dens E hf hf).integrable
  --> i0 : Integrable (dens E (fun w => ψ (LC w)) fun w => ψ (LC w)) volume
  have i1 := (hf.bd.int hf.bd).const_mul g
  --> i1 : Integrable (fun x => g * (ψ (LC x) * ψ (LC x))) volume
  have i2 := ((slow_q.dec.bd.mul0 hf.bd).int hf.bd).const_mul mu
  --> i2 : Integrable (fun x => mu * (q x * ψ (LC x) * ψ (LC x))) volume
  constructor
  --> ⊢ 0 ≤ free E ψ ↔ 0 ≤ form E (fun w => ψ (LC w)) fun w => ψ (LC w)
  · rw [free, hI _ _ i0 fun w _ => h.dens_eq hψ E w, form, mul_nonneg_iff_of_pos_left hC]
  --> ⊢ E * ∫ (x : Z), ψ x ^ 2 ≤ ∫ (x : Fin 2 → Space), kinetic ψ x + potential x * ψ x ^ 2 ↔ 0 ≤ (form E (fun w => ψ (LC w)) fun w => ψ (LC w)) + g * ∫ (w : R4), ψ (LC w) * ψ (LC w)
  · rw [hI (fun x => ψ x ^ 2) _ i2 fun w _ => by ring, hI (fun x => kinetic ψ x + potential x * ψ x ^ 2) _
      ((i0.add i1).add (i2.const_mul E)) fun w hw => by
        --> w : R4;  hw : 0 < q w
        --> ⊢ mu * q w * (kinetic ψ (LC w) + potential (LC w) * ψ (LC w) ^ 2) = (((dens E (fun w => ψ (LC w)) fun w => ψ (LC w)) + fun x => g * (ψ (LC x) * ψ (LC x))) + fun x => E * (mu * (q x * ψ (LC x) * ψ (LC x)))) w
        simp only [Pi.add_apply, potential]
        --> ⊢ mu * q w * (kinetic ψ (LC w) + (well (LC w 0) + well (LC w 1) + coupling / ‖LC w 0 - LC w 1‖) * ψ (LC w) ^ 2) = dens E (fun w => ψ (LC w)) (fun w => ψ (LC w)) w + g * (ψ (LC w) * ψ (LC w)) + E * (mu * (q w * ψ (LC w) * ψ (LC w)))
        linear_combination h.dens_eq hψ E w + ψ (LC w) ^ 2 * h.repulsion hw]
    --> ⊢ E * (C * ∫ (w : R4), mu * (q w * ψ (LC w) * ψ (LC w))) ≤ C * ∫ (w : R4), (((dens E (fun w => ψ (LC w)) fun w => ψ (LC w)) + fun x => g * (ψ (LC x) * ψ (LC x))) + fun x => E * (mu * (q x * ψ (LC x) * ψ (LC x)))) w ↔ …
    rw [integral_add' (i0.add i1) (i2.const_mul E), integral_add' i0 i1, integral_const_mul E, integral_const_mul g, mul_left_comm,
      mul_le_mul_iff_right₀ hC, le_add_iff_nonneg_left, form]

/-- The operator `mu q (H₀ - E)`. -/
def Lop (E : ℝ) (f : R4 → ℝ) (w : R4) : ℝ := ∑ a, -(mass a w * D a (D a f) w) + pot E w * f w

theorem form_eq (E) {f h} (hf : Dec1 1 f) (hf' : ∀ a, Dec1 1 (D a f)) (hh : Dec1 1 h) : form E f h = ∫ w, Lop E f w * h w := by
  have i0 (a) := ((slow_mass a).dec.bd.mul0 ((hf.der a).mul (hh.der a))).integrable
  --> i0 : ∀ (a : Fin 4), Integrable (fun w => mass a w * (D a f w * D a h w)) volume
  have i1 (a) := ((slow_mass a).dec.bd.mul0 (((hf' a).der a).mul hh.bd)).integrable.fun_neg
  --> i1 : ∀ (a : Fin 4), Integrable (fun i => -(mass a i * (D a (D a f) i * h i))) volume
  have i2 := ((slow_pot E).dec.bd.mul0 (hf.bd.mul hh.bd)).integrable
  --> i2 : Integrable (fun w => pot E w * (f w * h w)) volume
  simp only [form, dens, Lop, add_mul, Finset.sum_mul, neg_mul, mul_assoc]
  --> ⊢ ∫ (w : R4), ∑ a, mass a w * (D a f w * D a h w) + pot E w * (f w * h w) = ∫ (w : R4), ∑ x, -(mass x w * (D x (D x f) w * h w)) + pot E w * (f w * h w)
  rw [integral_add (integrable_finsetSum _ fun a _ => i0 a) i2, integral_add (integrable_finsetSum _ fun a _ => i1 a) i2,
    integral_finsetSum _ fun a _ => i0 a, integral_finsetSum _ fun a _ => i1 a]
  --> ⊢ (∑ i, ∫ (a : R4), mass i a * (D i f a * D i h a)) + ∫ (a : R4), pot E a * (f a * h a) = (∑ i, ∫ (a : R4), -(mass i a * (D i (D i f) a * h a))) + ∫ (a : R4), pot E a * (f a * h a)
  congr 1
  --> ⊢ ∑ i, ∫ (a : R4), mass i a * (D i f a * D i h a) = ∑ i, ∫ (a : R4), -(mass i a * (D i (D i f) a * h a))
  refine Finset.sum_congr rfl fun a _ => ?_
  --> a : Fin 4;  x✝ : a ∈ Finset.univ
  --> ⊢ ∫ (a_1 : R4), mass a a_1 * (D a f a_1 * D a h a_1) = ∫ (a_1 : R4), -(mass a a_1 * (D a (D a f) a_1 * h a_1))
  have e : D a (mass a) = fun _ => 0 := by
    unfold mass q
    --> ⊢ (D a fun w => ![mu / (4 * a2), mu, 0, 0] a * (w 2 ^ 2 + w 3 ^ 2) + ![0, 0, mu / (16 * b2), mu / (16 * b2)] a) = fun x => 0
    simp (disch := fun_prop) only [sq, D_add, D_mul, D_const, D_coord]
    --> ⊢ (fun w => 0 * (w 2 * w 2 + w 3 * w 3) + ![mu / (4 * a2), mu, 0, 0] a * (((if 2 = a then 1 else 0) * w 2 + w 2 * if 2 = a then 1 else 0) + ((if 3 = a then 1 else 0) * w 3 + w 3 * if 3 = a then 1 else 0)) + 0) = fun x => 0
    fin_cases a <;> simp
  --> e : D a (mass a) = fun x => 0
  simpa [D_mul (slow_mass a).dec.diff' (hf' a).diff', e, mul_assoc, integral_neg] using by_parts ((slow_mass a).dec.mul (hf' a)) hh a

end Dot
end

/-! ## The orthonormal functions of Hermite and of Freud on the line -/
noncomputable section
namespace Dot
open Polynomial

/-- The bands of `t²` and of `t³`, when those of `t` are `r`. -/
def sq0 (r : ℕ → ℝ) (n : ℕ) : ℝ := r n * r n + r (n + 1) * r (n + 1)
def sq1 (r : ℕ → ℝ) (n : ℕ) : ℝ := r n * r (n - 1)
def cuA (r : ℕ → ℝ) (n : ℕ) : ℝ := r n * (r (n - 1) * r (n - 1) + sq0 r n)
def cuB (r : ℕ → ℝ) (n : ℕ) : ℝ := sq1 r n * r (n - 2)

def lad (A B : ℕ → ℝ) (σ : ℝ) (x : ℕ → ℝ) (n : ℕ) : ℝ :=
  A n * x (n - 1) + B n * x (n - 3) + σ * (A (n + 1) * x (n + 1) + B (n + 3) * x (n + 3))

/-- `x` is the sequence of values at `t` of functions with the recurrence `r`. -/
structure Ladder (r : ℕ → ℝ) (t : ℝ) (x : ℕ → ℝ) : Prop where
  zero : r 0 = 0
  mul : ∀ n, t * x n = r (n + 1) * x (n + 1) + r n * x (n - 1)

lemma Ladder.sq {r t x} (h : Ladder r t x) (n) : t ^ 2 * x n = sq1 r n * x (n - 2) + sq0 r n * x n + sq1 r (n + 2) * x (n + 2) := by
  have : t ^ 2 * x n = r (n + 1) * (t * x (n + 1)) + r n * (t * x (n - 1)) := by linear_combination t * h.mul n
  rw [this, h.mul, h.mul]
  --> ⊢ r (n + 1) * (r (n + 1 + 1) * x (n + 1 + 1) + r (n + 1) * x (n + 1 - 1)) + r n * (r (n - 1 + 1) * x (n - 1 + 1) + r (n - 1) * x (n - 1 - 1)) = …
  rcases n with _ | _ | n <;> simp [sq0, sq1, h.zero] <;> ring

lemma Ladder.cube {r t x} (h : Ladder r t x) (n) : t ^ 3 * x n = lad (cuA r) (cuB r) 1 x n := by
  have : t ^ 3 * x n = r (n + 1) * (t ^ 2 * x (n + 1)) + r n * (t ^ 2 * x (n - 1)) := by linear_combination t ^ 2 * h.mul n
  rw [this, h.sq, h.sq]
  --> ⊢ r (n + 1) * (sq1 r (n + 1) * x (n + 1 - 2) + sq0 r (n + 1) * x (n + 1) + sq1 r (n + 1 + 2) * x (n + 1 + 2)) + r n * (sq1 r (n - 1) * x (n - 1 - 2) + sq0 r (n - 1) * x (n - 1) + sq1 r (n - 1 + 2) * x (n - 1 + 2)) = lad (cuA r) (cuB r) 1 x n
  rcases n with _ | _ | _ | n <;> simp [lad, cuA, cuB, sq0, sq1, h.zero] <;> ring

lemma parity {φ : ℕ → ℝ → ℝ} (a b : ℕ → ℝ) (h0 : b 0 = 0) (h : ∀ n t, φ (n + 1) t = a n * (t * φ n t - b n * φ (n - 1) t)) (n : ℕ) :
    ∃ Q : ℝ[X], ∀ t, φ n t = t ^ (n % 2) * Q.eval (t ^ 2) * φ 0 t := by
  induction n using Nat.twoStepInduction with
  --> ⊢ ∃ Q, ∀ (t : ℝ), φ 0 t = t ^ (0 % 2) * eval (t ^ 2) Q * φ 0 t
  | zero => exact ⟨1, by simp⟩
  --> ⊢ ∃ Q, ∀ (t : ℝ), φ 1 t = t ^ (1 % 2) * eval (t ^ 2) Q * φ 0 t
  | one => exact ⟨C (a 0), fun t => by simp [h, h0]; /-> t : ℝ  ⊢ a 0 * (t * φ 0 t) = t * a 0 * φ 0 t -/ ring⟩
  | more n h0 h1 =>
    --> h0 : ∃ Q, ∀ (t : ℝ), φ n t = t ^ (n % 2) * eval (t ^ 2) Q * φ 0 t
    --> h1 : ∃ Q, ∀ (t : ℝ), φ (n + 1) t = t ^ ((n + 1) % 2) * eval (t ^ 2) Q * φ 0 t
    --> ⊢ ∃ Q, ∀ (t : ℝ), φ (n + 2) t = t ^ ((n + 2) % 2) * eval (t ^ 2) Q * φ 0 t
    obtain ⟨P, hP⟩ := h0
    --> h0 : b 0 = 0;  P : ℝ[X];  hP : ∀ (t : ℝ), φ n t = t ^ (n % 2) * eval (t ^ 2) P * φ 0 t
    obtain ⟨Q, hQ⟩ := h1
    --> Q : ℝ[X];  hQ : ∀ (t : ℝ), φ (n + 1) t = t ^ ((n + 1) % 2) * eval (t ^ 2) Q * φ 0 t
    refine ⟨C (a (n + 1)) * (X ^ ((n + 1) % 2) * Q - C (b (n + 1)) * P), fun t => ?_⟩
    --> t : ℝ
    --> ⊢ φ (n + 2) t = t ^ ((n + 2) % 2) * eval (t ^ 2) (C (a (n + 1)) * (X ^ ((n + 1) % 2) * Q - C (b (n + 1)) * P)) * φ 0 t
    rw [h]
    --> ⊢ a (n + 1) * (t * φ (n + 1) t - b (n + 1) * φ (n + 1 - 1) t) = …
    obtain ⟨a, b⟩ | ⟨a, b⟩ : n % 2 = 0 ∧ (n + 1) % 2 = 1 ∨ n % 2 = 1 ∧ (n + 1) % 2 = 0 := by omega
    --> ⊢ a✝ (n + 1) * (t * φ (n + 1) t - b✝ (n + 1) * φ (n + 1 - 1) t) = t ^ ((n + 2) % 2) * eval (t ^ 2) (C (a✝ (n + 1)) * (X ^ ((n + 1) % 2) * Q - C (b✝ (n + 1)) * P)) * φ 0 t
    all_goals simp [hP, hQ, a, b]; ring

structure Bump (ω : ℝ → ℝ) : Prop where
  smooth : ContDiff ℝ (⊤ : ℕ∞) ω
  bound : ∃ C, ∀ x, |ω x| ≤ C ∧ |deriv ω x| ≤ C

structure Family where
  φ : ℕ → ℝ → ℝ
  (r A B : ℕ → ℝ)
  ne : ∀ n, r (n + 1) ≠ 0
  ladder : ∀ t, Ladder r t (φ · t)
  deriv : ∀ n t, HasDerivAt (φ n) (lad A B (-1) (φ · t) n) t
  orth : ∀ m n, ∫ t, φ m t * φ n t = if m = n then 1 else 0
  ground : ∃ (c : ℝ) (b : ℝ → ℝ), Bump b ∧ ∀ t, φ 0 t = c * b (t ^ 2) * Real.exp (-t ^ 2 / 4)

lemma Family.shape (F : Family) (n) :
    ∃ (Q : ℝ[X]) (b : ℝ → ℝ), Bump b ∧ ∀ t, F.φ n t = t ^ (n % 2) * (Q.eval (t ^ 2) * b (t ^ 2)) * Real.exp (-t ^ 2 / 4) := by
  obtain ⟨c, b, hb, e⟩ := F.ground
  --> c : ℝ;  b : ℝ → ℝ;  hb : Bump b;  e : ∀ (t : ℝ), F.φ 0 t = c * b (t ^ 2) * Real.exp (-t ^ 2 / 4)
  obtain ⟨Q, hQ⟩ := parity (φ := F.φ) (fun n => (F.r (n + 1))⁻¹) F.r (F.ladder 0).zero (fun n t => by simp [(F.ladder t).mul n, F.ne]) n
  --> Q : ℝ[X];  hQ : ∀ (t : ℝ), F.φ n t = t ^ (n % 2) * eval (t ^ 2) Q * F.φ 0 t
  exact ⟨C c * Q, b, hb, fun t => by rw [hQ, e, eval_C_mul]; /-> t : ℝ  ⊢ t ^ (n % 2) * eval (t ^ 2) Q * (c * b (t ^ 2) * Real.exp (-t ^ 2 / 4)) = t ^ (n % 2) * (c * eval (t ^ 2) Q * b (t ^ 2)) * Real.exp (-t ^ 2 / 4) -/ ring⟩

def hφ (n : ℕ) (t : ℝ) : ℝ := (√(root * n.factorial))⁻¹ * herm n t

lemma hφ_succ (n : ℕ) (t) : √(n + 1 : ℕ) * hφ (n + 1) t = (√(root * n.factorial))⁻¹ * herm (n + 1) t := by
  rw [hφ, Nat.factorial_succ, Nat.cast_mul, mul_left_comm root, Real.sqrt_mul (by positivity), mul_inv, mul_assoc,
    mul_inv_cancel_left₀ (by positivity)]

lemma hφ_ladder (t) : Ladder (fun n => √n) t (hφ · t) := by
  refine ⟨by simp, fun n => ?_⟩
  --> n : ℕ  ⊢ t * hφ n t = √↑(n + 1) * hφ (n + 1) t + √↑n * hφ (n - 1) t
  rw [hφ_succ, hφ, mul_left_comm, herm_mul, mul_add]
  --> ⊢ (√(root * ↑n.factorial))⁻¹ * herm (n + 1) t + (√(root * ↑n.factorial))⁻¹ * (↑n * herm (n - 1) t) = (√(root * ↑n.factorial))⁻¹ * herm (n + 1) t + √↑n * hφ (n - 1) t
  congr 1
  --> ⊢ (√(root * ↑n.factorial))⁻¹ * (↑n * herm (n - 1) t) = √↑n * hφ (n - 1) t
  cases n with
  --> ⊢ (√(root * ↑(Nat.factorial 0)))⁻¹ * (↑0 * herm (0 - 1) t) = √↑0 * hφ (0 - 1) t
  | zero => simp
  | succ n =>
    --> ⊢ (√(root * ↑(n + 1).factorial))⁻¹ * (↑(n + 1) * herm (n + 1 - 1) t) = √↑(n + 1) * hφ (n + 1 - 1) t
    rw [hφ, Nat.factorial_succ, Nat.cast_mul, mul_left_comm root, Real.sqrt_mul (by positivity), Nat.add_sub_cancel]
    --> ⊢ (√↑(n + 1) * √(root * ↑n.factorial))⁻¹ * (↑(n + 1) * herm n t) = √↑(n + 1) * ((√(root * ↑n.factorial))⁻¹ * herm n t)
    nth_rw 2 [← Real.div_sqrt (x := (n + 1 : ℕ))]
    --> ⊢ … = ↑(n + 1) / √↑(n + 1) * …
    ring

def hermite : Family where
  φ := hφ
  r n := √n
  A n := √n / 2
  B _ := 0
  ne n := by positivity
  ladder := hφ_ladder
  deriv n t := ((herm_deriv n t).const_mul _).congr_deriv (by
    --> ⊢ (√(root * ↑n.factorial))⁻¹ * (t / 2 * herm n t - herm (n + 1) t) = lad (fun n => √↑n / 2) (fun x => 0) (-1) (fun x => hφ x t) n
    have := (hφ_ladder t).mul n
    --> this : t * hφ n t = √↑(n + 1) * hφ (n + 1) t + √↑n * hφ (n - 1) t
    rw [hφ] at this
    --> this : t * ((√(root * ↑n.factorial))⁻¹ * herm n t) = √↑(n + 1) * hφ (n + 1) t + √↑n * hφ (n - 1) t
    unfold lad
    --> ⊢ … = (fun n => √↑n / 2) n * (fun x => hφ x t) (n - 1) + (fun x => 0) n * (fun x => hφ x t) (n - 3) + -1 * ((fun n => √↑n / 2) (n + 1) * (fun x => hφ x t) (n + 1) + (fun x => 0) (n + 3) * (fun x => hφ x t) (n + 3))
    linear_combination this / 2 + hφ_succ n t)
  orth m n := by
    --> ⊢ ∫ (t : ℝ), hφ m t * hφ n t = if m = n then 1 else 0
    have := root_pos
    --> this : 0 < root
    simp only [hφ, mul_mul_mul_comm _ (herm m _), integral_const_mul, herm_orth]
    --> ⊢ ((√(root * ↑m.factorial))⁻¹ * (√(root * ↑n.factorial))⁻¹ * if m = n then root * ↑m.factorial else 0) = if m = n then 1 else 0
    split_ifs with h
    --> h : m = n  ⊢ (√(root * ↑m.factorial))⁻¹ * (√(root * ↑n.factorial))⁻¹ * (root * ↑m.factorial) = 1
    · rw [h, ← mul_inv, Real.mul_self_sqrt (by positivity), inv_mul_cancel₀ (by positivity)]
    --> h : ¬m = n  ⊢ (√(root * ↑m.factorial))⁻¹ * (√(root * ↑n.factorial))⁻¹ * 0 = 0
    · simp
  ground := ⟨(√root)⁻¹, fun _ => 1, ⟨contDiff_const, 1, by simp⟩, by simp [hφ, herm, He]⟩

lemma hermite_eigen (n : ℕ) (t) :
    lad hermite.A hermite.B (-1) (lad hermite.A hermite.B (-1) (hermite.φ · t)) n = (t ^ 2 / 4 - (n + 1 / 2)) * hermite.φ n t := by
  have : (n + 1 / 2 : ℝ) = sq0 (fun n => √n) n / 2 := by simp only [sq0, Real.mul_self_sqrt (Nat.cast_nonneg _)]; push_cast; /-> ⊢ ↑n + 1 / 2 = (↑n + (↑n + 1)) / 2 -/ ring
  rw [this, sub_mul, div_mul_eq_mul_div, (hermite.ladder t).sq]
  --> ⊢ … = (sq1 hermite.r n * hermite.φ (n - 2) t + sq0 hermite.r n * hermite.φ n t + sq1 hermite.r (n + 2) * hermite.φ (n + 2) t) / 4 - sq0 (fun n => √↑n) n / 2 * hermite.φ n t
  have h0 : hermite.r 0 = 0 := (hermite.ladder t).zero
  rw [show hermite.A = fun n => hermite.r n / 2 from rfl, show hermite.B = fun _ => 0 from rfl, show (fun n : ℕ => √n) = hermite.r from rfl]
  --> ⊢ lad (fun n => hermite.r n / 2) (fun x => 0) (-1) (lad (fun n => hermite.r n / 2) (fun x => 0) (-1) fun x => hermite.φ x t) n = … - sq0 hermite.r n / 2 * hermite.φ n t
  rcases n with _ | _ | n <;> simp [lad, sq0, sq1, h0] <;> ring

namespace Freud

def wt (p : ℝ[X]) (t : ℝ) : ℝ := p.eval t * Real.exp (-t ^ 4 / 4)

lemma wt_int (p q) : Integrable fun t => wt p t * wt q t := by
  have mem (p) : MemLp (wt p) 2 := by
    induction p using Polynomial.induction_on' with
    --> a : MemLp (wt p) 2 volume;  b : MemLp (wt q) 2 volume  ⊢ MemLp (wt (p + q)) 2 volume
    | add p q a b => convert a.add b using 1; ext t; /-> t : ℝ  ⊢ wt (p + q) t = (wt p + wt q) t -/ simp [wt, add_mul]
    | monomial n a =>
      --> n : ℕ;  a : ℝ  ⊢ MemLp (wt ((monomial n) a)) 2 volume
      refine (((herm_memLp 0 n).const_mul a).mul_const (Real.exp 1)).of_le (by unfold wt; fun_prop) (.of_forall fun t => ?_)
      --> t : ℝ  ⊢ ‖wt ((monomial n) a) t‖ ≤ ‖a * (t ^ n * herm 0 t) * Real.exp 1‖
      simp only [wt, eval_monomial, herm, He, one_mul, mul_assoc, ← Real.exp_add, norm_mul, Real.norm_eq_abs, Real.abs_exp]
      --> ⊢ |a| * (|t ^ n| * Real.exp (-t ^ 4 / 4)) ≤ |a| * (|t ^ n| * Real.exp (-t ^ 2 / 4 + 1))
      gcongr _ * (_ * Real.exp ?_)
      --> ⊢ -t ^ 4 / 4 ≤ -t ^ 2 / 4 + 1
      nlinarith [sq_nonneg (t ^ 2 - 1 / 2)]
  exact (mem p).integrable_mul (mem q)

def monic : ℕ → ℝ[X]
  | 0 => 1
  | 1 => X
  | n + 2 => X * monic (n + 1) - C ((∫ t, wt (monic (n + 1)) t * wt (monic (n + 1)) t) / ∫ t, wt (monic n) t * wt (monic n) t) * monic n

def gram (m n : ℕ) : ℝ := ∫ t, wt (monic m) t * wt (monic n) t
def ratio : ℕ → ℝ
  | 0 => 0
  | n + 1 => gram (n + 1) (n + 1) / gram n n

lemma monic_succ (n) : monic (n + 1) = X * monic n - C (ratio n) * monic (n - 1) := by cases n <;> simp [monic, ratio, gram]

lemma monic_coeff (n k) (h : n ≤ k) : (monic n).coeff k = if k = n then 1 else 0 := by
  induction n using Nat.strong_induction_on generalizing k with | _ n ih =>
  --> ih : ∀ m < n, ∀ (k : ℕ), m ≤ k → (monic m).coeff k = if k = m then 1 else 0
  cases n with
  --> ih : ∀ m < 0, ∀ (k : ℕ), m ≤ k → (monic m).coeff k = if k = m then 1 else 0;  h : 0 ≤ k
  --> ⊢ (monic 0).coeff k = if k = 0 then 1 else 0
  | zero => simp [monic, coeff_one]
  | succ n =>
    --> ih : ∀ m < n + 1, ∀ (k : ℕ), m ≤ k → (monic m).coeff k = if k = m then 1 else 0;  h : n + 1 ≤ k
    --> ⊢ (monic (n + 1)).coeff k = if k = n + 1 then 1 else 0
    obtain ⟨k, rfl⟩ : ∃ m, k = m + 1 := ⟨k - 1, by omega⟩
    --> ⊢ (monic (n + 1)).coeff (k + 1) = if k + 1 = n + 1 then 1 else 0
    rw [monic_succ, coeff_sub, coeff_X_mul, coeff_C_mul, ih n (by omega) k (by omega), ih (n - 1) (by omega) _ (by omega),
      if_neg (c := k + 1 = n - 1) (by omega)]
    --> ⊢ (if k = n then 1 else 0) - ratio n * 0 = if k + 1 = n + 1 then 1 else 0
    simp

lemma gram_pos (n) : 0 < gram n n := by
  obtain ⟨t, ht⟩ : ∃ t, (monic n).eval t ≠ 0 := by
    by_contra! h
    --> h : ∀ (t : ℝ), eval t (monic n) = 0  ⊢ False
    simpa [zero_of_eval_zero _ h] using monic_coeff n n le_rfl
  exact integral_pos_of_integrable_nonneg_nonzero (x := t) (by unfold wt; fun_prop) (wt_int _ _) (fun t => mul_self_nonneg _) (by simp [wt, ht])

lemma ratio_nonneg : ∀ n, 0 ≤ ratio n
  | 0 => le_rfl
  | _ + 1 => (div_pos (gram_pos _) (gram_pos _)).le

lemma wt_succ (n t) : wt (monic (n + 1)) t = t * wt (monic n) t - ratio n * wt (monic (n - 1)) t := by simp [wt, monic_succ]; /-> ⊢ (t * eval t (monic n) - ratio n * eval t (monic (n - 1))) * Real.exp (-t ^ 4 / 4) = t * (eval t (monic n) * Real.exp (-t ^ 4 / 4)) - ratio n * (eval t (monic (n - 1)) * Real.exp (-t ^ 4 / 4)) -/ ring

lemma gram_next (n) : gram n (n + 1) = 0 := by
  choose Q hQ using parity (φ := fun n => wt (monic n)) (fun _ => 1) ratio rfl (by simp [wt_succ])
  --> Q : ℕ → ℝ[X]
  --> hQ : ∀ (n : ℕ) (t : ℝ), wt (monic n) t = t ^ (n % 2) * eval (t ^ 2) (Q n) * wt (monic 0) t
  have e (t) : wt (monic n) (-t) * wt (monic (n + 1)) (-t) = -(wt (monic n) t * wt (monic (n + 1)) t) := by
    simp only [hQ n, hQ (n + 1)]
    --> ⊢ (-t) ^ (n % 2) * eval ((-t) ^ 2) (Q n) * wt (monic 0) (-t) * ((-t) ^ ((n + 1) % 2) * eval ((-t) ^ 2) (Q (n + 1)) * wt (monic 0) (-t)) = -(t ^ (n % 2) * eval (t ^ 2) (Q n) * wt (monic 0) t * (t ^ ((n + 1) % 2) * eval (t ^ 2) (Q (n + 1)) * wt (monic 0) t))
    rw [show wt (monic 0) (-t) = wt (monic 0) t by simp [wt, monic]; /-> ⊢ (-t) ^ 4 = t ^ 4 -/ ring]
    --> ⊢ … * wt (monic 0) t * (… * wt (monic 0) t) = …
    obtain ⟨a, b⟩ | ⟨a, b⟩ : n % 2 = 0 ∧ (n + 1) % 2 = 1 ∨ n % 2 = 1 ∧ (n + 1) % 2 = 0 := by omega
    all_goals simp [a, b]
  have := integral_neg_eq_self (fun t => wt (monic n) t * wt (monic (n + 1)) t) volume
  --> this : ∫ (x : ℝ), wt (monic n) (-x) * wt (monic (n + 1)) (-x) = ∫ (x : ℝ), wt (monic n) x * wt (monic (n + 1)) x
  simp only [e, integral_neg] at this
  --> this : -∫ (a : ℝ), wt (monic n) a * wt (monic (n + 1)) a = ∫ (a : ℝ), wt (monic n) a * wt (monic (n + 1)) a
  unfold gram; /-> ⊢ ∫ (t : ℝ), wt (monic n) t * wt (monic (n + 1)) t = 0 -/ linarith

lemma gram_step (m n) : gram m (n + 1) + ratio n * gram m (n - 1) = gram (m + 1) n + ratio m * gram (m - 1) n := by
  simp only [gram, ← integral_const_mul, ← integral_add (wt_int _ _) ((wt_int _ _).const_mul _)]
  --> ⊢ ∫ (a : ℝ), wt (monic m) a * wt (monic (n + 1)) a + ratio n * (wt (monic m) a * wt (monic (n - 1)) a) = ∫ (a : ℝ), wt (monic (m + 1)) a * wt (monic n) a + ratio m * (wt (monic (m - 1)) a * wt (monic n) a)
  congr 1; ext t; simp only [wt_succ]; /-> t : ℝ  ⊢ wt (monic m) t * (t * wt (monic n) t - ratio n * wt (monic (n - 1)) t) + ratio n * (wt (monic m) t * wt (monic (n - 1)) t) = (t * wt (monic m) t - ratio m * wt (monic (m - 1)) t) * wt (monic n) t + ratio m * (wt (monic (m - 1)) t * wt (monic n) t) -/ ring

lemma gram_zero (n m) (h : m < n) : gram m n = 0 := by
  induction n using Nat.strong_induction_on generalizing m with | _ n ih =>
  --> ih : ∀ m < n, ∀ m_1 < m, gram m_1 m = 0
  obtain ⟨n, rfl⟩ : ∃ k, n = k + 1 := ⟨n - 1, by omega⟩
  --> ⊢ gram m (n + 1) = 0
  have := gram_step m n
  --> this : gram m (n + 1) + ratio n * gram m (n - 1) = gram (m + 1) n + ratio m * gram (m - 1) n
  obtain rfl | rfl | h : m = n ∨ n = m + 1 ∨ m + 1 < n := by omega
  --> ⊢ gram m (m + 1) = 0
  · exact gram_next m
  --> ⊢ gram m (m + 1 + 1) = 0
  · simpa [ih (m + 1) (by omega) (m - 1) (by omega), ratio, (gram_pos m).ne'] using this
  · simpa [ih n (by omega) (m - 1) (by omega), ih n (by omega) (m + 1) h, ih (n - 1) (by omega) m (by omega)] using this

def r (n : ℕ) : ℝ := √(ratio n)
def φ (n : ℕ) (t : ℝ) : ℝ := (√(gram n n))⁻¹ * wt (monic n) t

lemma r_zero : r 0 = 0 := Real.sqrt_zero
lemma r_pos (n) : 0 < r (n + 1) := Real.sqrt_pos.2 (div_pos (gram_pos _) (gram_pos _))

lemma ladder (t) : Ladder r t (φ · t) := by
  refine ⟨r_zero, fun n => ?_⟩
  --> n : ℕ  ⊢ t * φ n t = r (n + 1) * φ (n + 1) t + r n * φ (n - 1) t
  have p (n) := (Real.sqrt_pos.2 (gram_pos n)).ne'
  --> p : ∀ (n : ℕ), √(gram n n) ≠ 0
  have e (n) : r (n + 1) = √(gram (n + 1) (n + 1)) / √(gram n n) := Real.sqrt_div (gram_pos _).le _
  simp only [φ, wt_succ]
  --> ⊢ t * ((√(gram n n))⁻¹ * wt (monic n) t) = r (n + 1) * ((√(gram (n + 1) (n + 1)))⁻¹ * (t * wt (monic n) t - ratio n * wt (monic (n - 1)) t)) + r n * ((√(gram (n - 1) (n - 1)))⁻¹ * wt (monic (n - 1)) t)
  rw [← Real.mul_self_sqrt (ratio_nonneg n), ← r]
  --> ⊢ … = r (n + 1) * ((√(gram (n + 1) (n + 1)))⁻¹ * (t * wt (monic n) t - r n * r n * wt (monic (n - 1)) t)) + …
  have := p n; have := p (n + 1); have := p (n - 1)
  --> this✝¹ : √(gram n n) ≠ 0;  this✝ : √(gram (n + 1) (n + 1)) ≠ 0;  this : √(gram (n - 1) (n - 1)) ≠ 0
  cases n <;> simp only [e, r_zero, Nat.add_sub_cancel] at * <;> field_simp <;> ring

lemma int (m n) : Integrable fun t => φ m t * φ n t := by
  simp only [φ, mul_mul_mul_comm _ (wt (monic m) _)]; /-> ⊢ Integrable (fun t => (√(gram m m))⁻¹ * (√(gram n n))⁻¹ * (wt (monic m) t * wt (monic n) t)) volume -/ exact (wt_int _ _).const_mul _

lemma orth (m n) : ∫ t, φ m t * φ n t = if m = n then 1 else 0 := by
  simp only [φ, mul_mul_mul_comm _ (wt (monic m) _), integral_const_mul]
  --> ⊢ (√(gram m m))⁻¹ * (√(gram n n))⁻¹ * ∫ (a : ℝ), wt (monic m) a * wt (monic n) a = if m = n then 1 else 0
  rw [← gram]
  --> ⊢ (√(gram m m))⁻¹ * (√(gram n n))⁻¹ * gram m n = if m = n then 1 else 0
  rcases lt_trichotomy m n with h | rfl | h
  --> h : m < n
  · simp [gram_zero n m h, h.ne]
  --> ⊢ (√(gram m m))⁻¹ * (√(gram m m))⁻¹ * gram m m = if m = m then 1 else 0
  · rw [← mul_inv, Real.mul_self_sqrt (gram_pos m).le, inv_mul_cancel₀ (gram_pos m).ne', if_pos rfl]
  --> h : n < m
  · simp [show gram m n = gram n m by simp only [gram, mul_comm], gram_zero m n h, h.ne']

/-- The derivatives, and Freud's equation. -/
theorem slope (n : ℕ) : (∀ t, HasDerivAt (φ n) (2 * cuA r n * φ (n - 1) t + 2 * cuB r n * φ (n - 3) t - t ^ 3 * φ n t) t) ∧
    2 * cuA r n * r n = n := by
  induction n using Nat.strong_induction_on with | _ n ih =>
  --> ih : ∀ m < n, (∀ (t : ℝ), HasDerivAt (φ m) (2 * cuA r m * φ (m - 1) t + 2 * cuB r m * φ (m - 3) t - t ^ 3 * φ m t) t) ∧ 2 * cuA r m * r m = ↑m
  cases n with
  | zero =>
    --> ih : ∀ m < 0, (∀ (t : ℝ), HasDerivAt (φ m) (2 * cuA r m * φ (m - 1) t + 2 * cuB r m * φ (m - 3) t - t ^ 3 * φ m t) t) ∧ 2 * cuA r m * r m = ↑m
    --> ⊢ (∀ (t : ℝ), HasDerivAt (φ 0) (2 * cuA r 0 * φ (0 - 1) t + 2 * cuB r 0 * φ (0 - 3) t - t ^ 3 * φ 0 t) t) ∧ 2 * cuA r 0 * r 0 = ↑0
    refine ⟨fun t => ?_, by simp [r_zero]⟩
    --> t : ℝ  ⊢ HasDerivAt (φ 0) (2 * cuA r 0 * φ (0 - 1) t + 2 * cuB r 0 * φ (0 - 3) t - t ^ 3 * φ 0 t) t
    refine ((((monic 0).hasDerivAt t).mul ((hasDerivAt_pow 4 t).fun_neg.div_const 4).exp).const_mul _).congr_deriv ?_
    --> ⊢ (√(gram 0 0))⁻¹ * (eval t (derivative (monic 0)) * Real.exp (-t ^ 4 / 4) + eval t (monic 0) * (Real.exp (-t ^ 4 / 4) * (-(↑4 * t ^ (4 - 1)) / 4))) = … - t ^ 3 * φ 0 t
    simp [cuA, cuB, sq1, r_zero, φ, wt, monic]; /-> ⊢ (√(gram 0 0))⁻¹ * (Real.exp (-t ^ 4 / 4) * (-(4 * t ^ 3) / 4)) = -(t ^ 3 * ((√(gram 0 0))⁻¹ * Real.exp (-t ^ 4 / 4))) -/ ring
  | succ n =>
    --> ih : ∀ m < n + 1, …
    --> ⊢ (∀ (t : ℝ), HasDerivAt (φ (n + 1)) (2 * cuA r (n + 1) * φ (n + 1 - 1) t + 2 * cuB r (n + 1) * φ (n + 1 - 3) t - t ^ 3 * φ (n + 1) t) t) ∧ 2 * cuA r (n + 1) * r (n + 1) = ↑(n + 1)
    obtain ⟨d0, f0⟩ := ih n (by omega)
    --> d0 : ∀ (t : ℝ), HasDerivAt (φ n) (2 * cuA r n * φ (n - 1) t + 2 * cuB r n * φ (n - 3) t - t ^ 3 * φ n t) t
    --> f0 : 2 * cuA r n * r n = ↑n
    have d1 := (ih (n - 1) (by omega)).1
    --> d1 : ∀ (t : ℝ), HasDerivAt (φ (n - 1)) (2 * cuA r (n - 1) * φ (n - 1 - 1) t + 2 * cuB r (n - 1) * φ (n - 1 - 3) t - t ^ 3 * φ (n - 1) t) t
    have hr := (r_pos n).ne'
    --> hr : r (n + 1) ≠ 0
    have hd (t) : HasDerivAt (φ (n + 1)) ((n + 1) / r (n + 1) * φ n t + 2 * cuB r (n + 1) * φ (n - 2) t - t ^ 3 * φ (n + 1) t) t := by
      refine (((((hasDerivAt_id' t).mul (d0 t)).sub ((d1 t).const_mul (r n))).div_const (r (n + 1))).congr_of_eventuallyEq
        (.of_forall fun t => by simp [(ladder t).mul n, hr])).congr_deriv ?_
      --> ⊢ (1 * φ n t + t * (2 * cuA r n * φ (n - 1) t + 2 * cuB r n * φ (n - 3) t - t ^ 3 * φ n t) - r n * (2 * cuA r (n - 1) * φ (n - 1 - 1) t + 2 * cuB r (n - 1) * φ (n - 1 - 3) t - t ^ 3 * φ (n - 1) t)) / r (n + 1) = … - t ^ 3 * φ (n + 1) t
      have : cuA r n * (t * φ (n - 1) t) + cuB r n * (t * φ (n - 3) t) - r n * (cuA r (n - 1) * φ (n - 1 - 1) t + cuB r (n - 1) * φ (n - 1 - 3) t) =
          cuA r n * r n * φ n t + cuB r (n + 1) * r (n + 1) * φ (n - 2) t := by
        rw [(ladder t).mul, (ladder t).mul]
        --> ⊢ cuA r n * (r (n - 1 + 1) * φ (n - 1 + 1) t + r (n - 1) * φ (n - 1 - 1) t) + cuB r n * (r (n - 3 + 1) * φ (n - 3 + 1) t + r (n - 3) * φ (n - 3 - 1) t) - … = …
        rcases n with _ | _ | _ | _ | n <;> simp [cuA, cuB, sq0, sq1, r_zero] <;> ring
      field_simp
      --> ⊢ φ n t + t * (2 * (cuA r n * φ (n - 1) t + cuB r n * φ (n - 3) t) - φ n t * t ^ 3) - r n * (2 * (cuA r (n - 1) * φ (n - 1 - 1) t + cuB r (n - 1) * φ (n - 1 - 3) t) - t ^ 3 * φ (n - 1) t) = φ n t * (↑n + 1) + 2 * r (n + 1) * cuB r (n + 1) * φ (n - 2) t - t ^ 3 * r (n + 1) * φ (n + 1) t
      linear_combination 2 * this + φ n t * f0 - t ^ 3 * (ladder t).mul n
    have i (c m n) := (int m n).const_mul c
    --> i : ∀ (c : ℝ) (m n : ℕ), Integrable (fun x => c * (φ m x * φ n x)) volume
    have := integral_eq_zero_of_hasDerivAt_of_integrable (f := fun t => φ (n + 1) t * φ n t)
      (f' := fun t => (n + 1) / r (n + 1) * (φ n t * φ n t) + 2 * cuB r (n + 1) * (φ (n - 2) t * φ n t) -
        (2 * cuA r (n + 1) * (φ (n + 1) t * φ (n + 1) t) + 2 * cuB r (n + 3) * (φ (n + 1) t * φ (n + 3) t)))
      (fun t => ((hd t).mul (d0 t)).congr_deriv (by have := (ladder t).cube n; unfold lad at this; linear_combination -2 * φ (n + 1) t * this))
      (((i _ _ _).add (i _ _ _)).sub ((i _ _ _).add (i _ _ _))) (int _ _)
    --> this : ∫ (x : ℝ), (↑n + 1) / r (n + 1) * (φ n x * φ n x) + 2 * cuB r (n + 1) * (φ (n - 2) x * φ n x) - (2 * cuA r (n + 1) * (φ (n + 1) x * φ (n + 1) x) + 2 * cuB r (n + 3) * (φ (n + 1) x * φ (n + 3) x)) = 0
    rw [integral_sub ((i _ _ _).fun_add (i _ _ _)) ((i _ _ _).fun_add (i _ _ _))] at this
    --> this : (∫ (a : ℝ), (↑n + 1) / r (n + 1) * (φ n a * φ n a) + 2 * cuB r (n + 1) * (φ (n - 2) a * φ n a)) - ∫ (a : ℝ), 2 * cuA r (n + 1) * (φ (n + 1) a * φ (n + 1) a) + 2 * cuB r (n + 3) * (φ (n + 1) a * φ (n + 3) a) = 0
    simp only [integral_add (i _ _ _) (i _ _ _), integral_const_mul, orth] at this
    --> this : (((↑n + 1) / r (n + 1) * if True then 1 else 0) + 2 * cuB r (n + 1) * if n - 2 = n then 1 else 0) - ((2 * cuA r (n + 1) * if True then 1 else 0) + 2 * cuB r (n + 3) * if n + 1 = n + 3 then 1 else 0) = 0
    have e : (n + 1) / r (n + 1) = 2 * cuA r (n + 1) := by
      rcases Nat.eq_zero_or_pos n with rfl | h
      --> ih : ∀ m < 0 + 1, …
      --> d0 : ∀ (t : ℝ), HasDerivAt (φ 0) (2 * cuA r 0 * φ (0 - 1) t + 2 * cuB r 0 * φ (0 - 3) t - t ^ 3 * φ 0 t) t
      --> f0 : 2 * cuA r 0 * r 0 = ↑0
      --> d1 : ∀ (t : ℝ), HasDerivAt (φ (0 - 1)) (2 * cuA r (0 - 1) * φ (0 - 1 - 1) t + 2 * cuB r (0 - 1) * φ (0 - 1 - 3) t - t ^ 3 * φ (0 - 1) t) t
      --> hr : r (0 + 1) ≠ 0
      --> hd : ∀ (t : ℝ), HasDerivAt (φ (0 + 1)) ((↑0 + 1) / r (0 + 1) * φ 0 t + 2 * cuB r (0 + 1) * φ (0 - 2) t - t ^ 3 * φ (0 + 1) t) t
      --> this : (((↑0 + 1) / r (0 + 1) * if True then 1 else 0) + 2 * cuB r (0 + 1) * if 0 - 2 = 0 then 1 else 0) - ((2 * cuA r (0 + 1) * if True then 1 else 0) + 2 * cuB r (0 + 3) * if 0 + 1 = 0 + 3 then 1 else 0) = 0
      --> ⊢ (↑0 + 1) / r (0 + 1) = 2 * cuA r (0 + 1)
      · simpa [cuB, r_zero, sub_eq_zero] using this
      --> h : n > 0
      · simpa [show n - 2 ≠ n by omega, sub_eq_zero] using this
    exact ⟨fun t => e ▸ hd t, by simp [← e, hr]⟩

open Numerics in
lemma ratio_eq {n} (hn : n ≠ 0) : ratio n = relax n (ratio (n - 1) + ratio (n + 1)) := by
  have h : 2 * ratio n * (ratio (n - 1) + ratio n + ratio (n + 1)) = n := by
    rw [← (slope n).2]
    --> ⊢ 2 * ratio n * (ratio (n - 1) + ratio n + ratio (n + 1)) = 2 * cuA r n * r n
    simp only [← show ∀ n, r n * r n = ratio n from fun n => Real.mul_self_sqrt (ratio_nonneg n), cuA, sq0]; /-> ⊢ 2 * (r n * r n) * (r (n - 1) * r (n - 1) + r n * r n + r (n + 1) * r (n + 1)) = 2 * (r n * (r (n - 1) * r (n - 1) + (r n * r n + r (n + 1) * r (n + 1)))) * r n -/ ring
  have a := ratio_nonneg (n - 1)
  --> a : 0 ≤ ratio (n - 1)
  have b := ratio_nonneg (n + 1)
  --> b : 0 ≤ ratio (n + 1)
  have c : 0 < ratio n := (ratio_nonneg n).lt_of_ne fun e => hn (by simpa [← e, eq_comm] using h)
  rw [relax, (Real.sqrt_eq_iff_mul_self_eq_of_pos (y := ratio (n - 1) + 2 * ratio n + ratio (n + 1)) (by positivity)).2 (by linarith),
    eq_div_iff (by positivity)]
  --> ⊢ ratio n * (ratio (n - 1) + ratio (n + 1) + (ratio (n - 1) + 2 * ratio n + ratio (n + 1))) = ↑n
  linarith

open Numerics in
theorem enclose (t n) : 0 ≤ freud t n ∧ (t % 2 = 0 → freud t n ≤ ratio n) ∧ (t % 2 = 1 → ratio n ≤ freud t n) := by
  induction t generalizing n with
  --> ⊢ 0 ≤ freud 0 n ∧ (0 % 2 = 0 → freud 0 n ≤ ratio n) ∧ (0 % 2 = 1 → ratio n ≤ freud 0 n)
  | zero => rw [freud]; simp [ratio_nonneg]
  | succ t ih =>
    --> ih : ∀ (n : ℕ), 0 ≤ freud t n ∧ (t % 2 = 0 → freud t n ≤ ratio n) ∧ (t % 2 = 1 → ratio n ≤ freud t n)
    --> ⊢ 0 ≤ freud (t + 1) n ∧ ((t + 1) % 2 = 0 → freud (t + 1) n ≤ ratio n) ∧ ((t + 1) % 2 = 1 → ratio n ≤ freud (t + 1) n)
    rw [freud, if_neg t.succ_ne_zero, Nat.add_sub_cancel]
    --> ⊢ (0 ≤ if n = 0 then 0 else if depth ≤ n then ↑((t + 1) % 2 * n) else relax n (freud t (n - 1) + freud t (n + 1))) ∧ ((t + 1) % 2 = 0 → (if n = 0 then 0 else if depth ≤ n then ↑((t + 1) % 2 * n) else relax n (freud t (n - 1) + freud t (n + 1))) ≤ ratio n) ∧ ((t + 1) % 2 = 1 → ratio n ≤ if n = 0 then 0 else if depth ≤ n then ↑((t + 1) % 2 * n) else relax n (freud t (n - 1) + freud t (n + 1)))
    by_cases hn : n = 0
    --> hn : n = 0
    · simp [hn, ratio]
    --> hn : ¬n = 0
    have anti {x y : ℝ} (hx : 0 ≤ x) (h : x ≤ y) : relax n y ≤ relax n x := by have := hx.trans h; unfold relax; /-> this : 0 ≤ y  ⊢ ↑n / (y + √(y * y + 2 * ↑n)) ≤ ↑n / (x + √(x * x + 2 * ↑n)) -/ gcongr
    have pos := add_nonneg (ratio_nonneg (n - 1)) (ratio_nonneg (n + 1))
    --> pos : 0 ≤ ratio (n - 1) + ratio (n + 1)
    rw [if_neg hn]
    --> ⊢ (0 ≤ …) ∧ ((t + 1) % 2 = 0 → (if depth ≤ n then ↑((t + 1) % 2 * n) else …) ≤ ratio n) ∧ ((t + 1) % 2 = 1 → ratio n ≤ …)
    split_ifs
    --> h✝ : depth ≤ n
    --> ⊢ 0 ≤ ↑((t + 1) % 2 * n) ∧ ((t + 1) % 2 = 0 → ↑((t + 1) % 2 * n) ≤ ratio n) ∧ ((t + 1) % 2 = 1 → ratio n ≤ ↑((t + 1) % 2 * n))
    · refine ⟨by positivity, fun h => by simp [h, ratio_nonneg], fun h => ?_⟩
      --> h : (t + 1) % 2 = 1  ⊢ ratio n ≤ ↑((t + 1) % 2 * n)
      rw [h, one_mul, ratio_eq hn]
      --> ⊢ relax n (ratio (n - 1) + ratio (n + 1)) ≤ ↑n
      exact (anti le_rfl pos).trans (div_le_self (by positivity) (by rw [zero_add, Real.one_le_sqrt]; norm_cast; /-> ⊢ 1 ≤ 0 * 0 + 2 * n -/ omega))
    --> h✝ : ¬depth ≤ n  ⊢ 0 ≤ … ∧ ((t + 1) % 2 = 0 → … ≤ ratio n) ∧ ((t + 1) % 2 = 1 → ratio n ≤ …)
    · obtain ⟨a0, a1, a2⟩ := ih (n - 1)
      --> a0 : 0 ≤ freud t (n - 1);  a1 : t % 2 = 0 → freud t (n - 1) ≤ ratio (n - 1)
      --> a2 : t % 2 = 1 → ratio (n - 1) ≤ freud t (n - 1)
      obtain ⟨b0, b1, b2⟩ := ih (n + 1)
      --> b0 : 0 ≤ freud t (n + 1);  b1 : t % 2 = 0 → freud t (n + 1) ≤ ratio (n + 1)
      --> b2 : t % 2 = 1 → ratio (n + 1) ≤ freud t (n + 1)
      rw [ratio_eq hn]
      --> ⊢ … ∧ ((t + 1) % 2 = 0 → … ≤ relax n (ratio (n - 1) + ratio (n + 1))) ∧ ((t + 1) % 2 = 1 → relax n (ratio (n - 1) + ratio (n + 1)) ≤ …)
      exact ⟨by unfold relax; positivity, fun h => anti pos (add_le_add (a2 (by omega)) (b2 (by omega))),
        fun h => anti (add_nonneg a0 b0) (add_le_add (a1 (by omega)) (b1 (by omega)))⟩

lemma bump : Bump fun x => Real.exp ((x - x ^ 2) / 4) := by
  refine ⟨by fun_prop, Real.exp 2, fun x => ⟨by rw [Real.abs_exp, Real.exp_le_exp]; nlinarith [sq_nonneg (x - 1 / 2)], ?_⟩⟩
  --> x : ℝ  ⊢ |deriv (fun x => Real.exp ((x - x ^ 2) / 4)) x| ≤ Real.exp 2
  rw [(((hasDerivAt_id' x).fun_sub (hasDerivAt_pow 2 x)).div_const 4).exp.deriv, abs_mul, Real.abs_exp,
    ← le_div_iff₀' (Real.exp_pos _), ← Real.exp_sub]
  --> ⊢ |(1 - ↑2 * x ^ (2 - 1)) / 4| ≤ Real.exp (2 - (x - x ^ 2) / 4)
  refine le_trans (abs_le.2 ?_) (Real.add_one_le_exp _)
  --> ⊢ -(2 - (x - x ^ 2) / 4 + 1) ≤ (1 - ↑2 * x ^ (2 - 1)) / 4 ∧ (1 - ↑2 * x ^ (2 - 1)) / 4 ≤ 2 - (x - x ^ 2) / 4 + 1
  norm_num
  --> ⊢ (x - x ^ 2) / 4 ≤ 1 + (1 - 2 * x) / 4 + 2 ∧ (1 - 2 * x) / 4 ≤ 2 - (x - x ^ 2) / 4 + 1
  constructor <;> nlinarith [sq_nonneg (x - 3 / 2), sq_nonneg (x + 1 / 2)]

def family : Family where
  φ := φ
  r := r
  A := cuA r
  B := cuB r
  ne n := (r_pos n).ne'
  ladder := ladder
  deriv n t := ((slope n).1 t).congr_deriv (by rw [(ladder t).cube]; unfold lad; /-> ⊢ 2 * cuA r n * φ (n - 1) t + 2 * cuB r n * φ (n - 3) t - (cuA r n * (fun x => φ x t) (n - 1) + cuB r n * (fun x => φ x t) (n - 3) + 1 * (cuA r (n + 1) * (fun x => φ x t) (n + 1) + cuB r (n + 3) * (fun x => φ x t) (n + 3))) = cuA r n * (fun x => φ x t) (n - 1) + cuB r n * (fun x => φ x t) (n - 3) + -1 * (cuA r (n + 1) * (fun x => φ x t) (n + 1) + cuB r (n + 3) * (fun x => φ x t) (n + 3)) -/ ring)
  orth := orth
  ground := ⟨(√(gram 0 0))⁻¹, _, bump, fun t => by simp only [φ, wt, monic, eval_one, mul_assoc, ← Real.exp_add]; /-> ⊢ (√(gram 0 0))⁻¹ * (1 * Real.exp (-t ^ 4 / 4)) = (√(gram 0 0))⁻¹ * Real.exp ((t ^ 2 - (t ^ 2) ^ 2) / 4 + -t ^ 2 / 4) -/ ring_nf⟩

end Freud
end Dot
end

/-! ## Trial functions with a cusp are limits of smooth ones with compact support -/
noncomputable section
namespace Dot
open Numerics Filter Topology

/-- The exchange of the electrons. -/
def rot (w : R4) : R4 := ![w 0, w 1, -1 * w 3, w 2]

lemma LC_rot (w) : LC (rot w) = LC w ∘ Equiv.swap 0 1 := by
  simp only [LC, pt_swap, rot, Matrix.cons_val]; /-> ⊢ pt (√a2 * w 0 + √b2 * (-1 * w 3 * (-1 * w 3) + -1 * (w 2 * w 2))) (1 / 2 * w 1 + √b2 * (2 * (-1 * w 3 * w 2))) (√a2 * w 0 + -√b2 * (-1 * w 3 * (-1 * w 3) + -1 * (w 2 * w 2))) (1 / 2 * w 1 + -√b2 * (2 * (-1 * w 3 * w 2))) = pt (√a2 * w 0 + -√b2 * (w 2 * w 2 + -1 * (w 3 * w 3))) (1 / 2 * w 1 + -√b2 * (2 * (w 2 * w 3))) (√a2 * w 0 + √b2 * (w 2 * w 2 + -1 * (w 3 * w 3))) (1 / 2 * w 1 + √b2 * (2 * (w 2 * w 3))) -/ ring_nf
lemma q_rot (w) : q (rot w) = q w := by simp only [q, rot, Matrix.cons_val]; /-> ⊢ (-1 * w 3) ^ 2 + w 2 ^ 2 = w 2 ^ 2 + w 3 ^ 2 -/ ring
lemma gauss_rot (w) : gauss (rot w) = gauss w := by simp only [gauss, Fin.sum_univ_four, rot, Matrix.cons_val]; /-> ⊢ Real.exp (-(w 0 ^ 2 + w 1 ^ 2 + (-1 * w 3) ^ 2 + w 2 ^ 2) / 4) = Real.exp (-(w 0 ^ 2 + w 1 ^ 2 + w 2 ^ 2 + w 3 ^ 2) / 4) -/ ring_nf

/-- Limits of test functions. -/
def Adm (s : ℝ) (f : R4 → ℝ) : Prop := ∃ ψ : ℕ → Z → ℝ, (∀ k, Test s (ψ k)) ∧ Bd1 1 (fun k w => ψ k (LC w)) f

/-- Limits of smooth functions. -/
def Pull (f : R4 → ℝ) : Prop := ∃ ψ : ℕ → Z → ℝ, (∀ k, ContDiff ℝ (⊤ : ℕ∞) (ψ k)) ∧ Bd1 0 (fun k w => ψ k (LC w)) f ∧
  Bd1 0 (fun k w => ψ k (LC (rot w))) fun w => f (rot w)

variable {f f' : R4 → ℝ}

lemma Pull.congr (h : Pull f) (e : ∀ w, f' w = f w) : Pull f' := by rwa [funext e]
lemma Pull.add : Pull f → Pull f' → Pull fun w => f w + f' w
  | ⟨ψ, a, b, c⟩, ⟨φ, a', b', c'⟩ => ⟨fun k z => ψ k z + φ k z, fun k => (a k).add (a' k), b.add b', c.add c'⟩
lemma Pull.mul : Pull f → Pull f' → Pull fun w => f w * f' w
  | ⟨ψ, a, b, c⟩, ⟨φ, a', b', c'⟩ => ⟨fun k z => ψ k z * φ k z, fun k => (a k).mul (a' k), b.mul b', c.mul c'⟩
lemma Pull.exact (ψ : Z → ℝ) (e : ∀ w, ψ (LC w) = f w) (hψ : ContDiff ℝ (⊤ : ℕ∞) ψ) (h : Slow f) (h' : Slow fun w => f (rot w)) : Pull f :=
  ⟨fun _ => ψ, fun _ => hψ, h.dec.congr (fun _ => e) fun _ => rfl, h'.dec.congr (fun _ _ => e _) fun _ => rfl⟩
lemma Pull.const (c : ℝ) : Pull fun _ => c := .exact (fun _ => c) (fun _ => rfl) contDiff_const (.const c) (.const c)
lemma Pull.pow (h : Pull f) (n : ℕ) : Pull fun w => f w ^ n := by
  induction n with
  --> ⊢ Pull fun w => f w ^ 0
  | zero => simpa using Pull.const 1
  --> ih : Pull fun w => f w ^ n  ⊢ Pull fun w => f w ^ (n + 1)
  | succ n ih => simpa only [pow_succ] using ih.mul h
lemma Pull.eval (h : Pull f) (Q : Polynomial ℝ) : Pull fun w => Q.eval (f w) := by
  induction Q using Polynomial.induction_on' with
  --> P : Polynomial ℝ;  hP : Pull fun w => Polynomial.eval (f w) P
  --> hQ : Pull fun w => Polynomial.eval (f w) Q  ⊢ Pull fun w => Polynomial.eval (f w) (P + Q)
  | add P Q hP hQ => simpa using hP.add hQ
  --> n : ℕ;  a : ℝ  ⊢ Pull fun w => Polynomial.eval (f w) ((Polynomial.monomial n) a)
  | monomial n a => simpa using (Pull.const a).mul (h.pow n)

def eps (k : ℕ) : ℝ := 1 / (k + 1)
lemma eps_pos (k) : 0 < eps k := by unfold eps; positivity
lemma eps_le (k) : eps k ≤ 1 := div_le_one_of_le₀ (by simp) (by positivity)
lemma eps_lim : Tendsto eps atTop (𝓝 0) := tendsto_one_div_add_atTop_nhds_zero_nat

def soft (k : ℕ) (w : R4) : ℝ := √(q w ^ 2 + eps k)
def softZ (k : ℕ) (z : Z) : ℝ := √(cX z ^ 2 + cY z ^ 2 + eps k)

lemma softZ_smooth (k) : ContDiff ℝ (⊤ : ℕ∞) (softZ k) :=
  ContDiff.sqrt (by unfold cX cY; fun_prop) fun z => by have := eps_pos k; /-> this : 0 < eps k  ⊢ cX z ^ 2 + cY z ^ 2 + eps k ≠ 0 -/ positivity
lemma Positive.soft_eq (h : Positive) (k w) : softZ k (LC w) = soft k w := by rw [softZ, h.radius, soft]
lemma le_soft (k w) : q w ≤ soft k w := Real.le_sqrt_of_sq_le (by linarith [eps_pos k])

lemma bd_soft : Bd1 0 soft q := by
  have pos (k w) : 0 < q w ^ 2 + eps k := by have := eps_pos k; /-> this : 0 < eps k -/ positivity
  have hq := slow_q.dec
  --> hq : Dec1 0 q
  have hd (k) : Differentiable ℝ (soft k) := ((hq.diff'.pow 2).add_const _).sqrt fun w => (pos k w).ne'
  have lim (w : R4) : Tendsto (fun k => soft k w) atTop (𝓝 (q w)) := by
    have := (eps_lim.const_add (q w ^ 2)).sqrt
    --> this : Tendsto (fun x => √(q w ^ 2 + eps x)) atTop (𝓝 √(q w ^ 2 + 0))
    rwa [add_zero, Real.sqrt_sq (q_nonneg w)] at this
  refine ⟨hd, hq.diff', ?_, fun a => ?_⟩
  --> ⊢ Bd 0 soft q
  · refine ((Bd.of_bounded (u := fun k w => soft k w - q w) 1 (fun k => (hd k).continuous.sub hq.diff'.continuous) (fun k w => ?_)
      fun w => (lim w).sub_const _).add hq.bd).congr (by simp) (by simp)
    --> k : ℕ;  w : R4  ⊢ |soft k w - q w| ≤ 1
    have : soft k w ≤ q w + 1 := Real.sqrt_le_iff.2 (by constructor <;> linarith [q_nonneg w, eps_le k])
    exact abs_le.2 (by constructor <;> linarith [le_soft k w])
  --> a : Fin 4  ⊢ Bd 0 (fun k => D a (soft k)) (D a q)
  · have rp (k w) : 0 < soft k w := Real.sqrt_pos.2 (pos k w)
    refine ((Bd.of_bounded (u := fun k w => q w / soft k w) (f := fun w => q w / q w) 1
      (fun k => hq.diff'.continuous.div (hd k).continuous fun w => (rp k w).ne') (fun k w => ?_) fun w => ?_).mul0 (hq.der a)).congr
      (fun k => congrFun ?_) fun w => ?_
    --> k : ℕ;  w : R4  ⊢ |q w / soft k w| ≤ 1
    · rw [abs_of_nonneg (div_nonneg (q_nonneg w) (rp k w).le), div_le_one (rp k w)]; /-> ⊢ q w ≤ soft k w -/ exact le_soft k w
    --> w : R4  ⊢ Tendsto (fun k => q w / soft k w) atTop (𝓝 (q w / q w))
    · by_cases h : q w = 0
      --> h : q w = 0
      · simp [h]
      --> h : ¬q w = 0
      · exact tendsto_const_nhds.div (lim w) h
    --> k : ℕ  ⊢ D a (soft k) = fun w => q w / soft k w * D a q w
    · refine D_comp (φ := fun x => √(x ^ 2 + eps k)) (φ' := fun x => x / √(x ^ 2 + eps k)) hq.diff' fun w => ?_
      --> w : R4  ⊢ HasDerivAt (fun x => √(x ^ 2 + eps k)) (q w / √(q w ^ 2 + eps k)) (q w)
      exact (((hasDerivAt_pow 2 (q w)).add_const _).sqrt (pos k w).ne').congr_deriv (by simp; /-> ⊢ 2 * q w / (2 * √(q w ^ 2 + eps k)) = q w / √(q w ^ 2 + eps k) -/ ring)
    --> w : R4  ⊢ D a q w = q w / q w * D a q w
    · by_cases h : q w = 0
      --> h : q w = 0
      · have : IsLocalMin q w := .of_forall fun v => h ▸ q_nonneg v
        simp [D, this.fderiv_eq_zero]
      --> h : ¬q w = 0
      · simp [h]

lemma Positive.adm_gauss (h : Positive) : Adm 1 gauss := by
  let χ : ContDiffBump (0 : ℝ) := ⟨1, 2, one_pos, one_lt_two⟩
  let m (k z) := cS z ^ 2 + cT z ^ 2 + softZ k z
  have hm (k) : ContDiff ℝ (⊤ : ℕ∞) (m k) := ContDiff.add (by unfold cS cT; fun_prop) (softZ_smooth k)
  have em (k w) : m k (LC w) = w 0 ^ 2 + w 1 ^ 2 + soft k w := by simp only [m, h.coords, h.soft_eq]
  clear_value m
  refine ⟨fun k z => χ (eps k * m k z) * Real.exp (-m k z / 4), fun k => ⟨?_, ?_, fun z => ?_⟩, ?_⟩
  --> k : ℕ  ⊢ ContDiff ℝ (↑⊤) ((fun k z => ↑χ (eps k * m k z) * Real.exp (-m k z / 4)) k)
  · exact (χ.contDiff.comp (contDiff_const.mul (hm k))).mul ((hm k).neg.div_const 4).exp
  --> k : ℕ  ⊢ HasCompactSupport ((fun k z => ↑χ (eps k * m k z) * Real.exp (-m k z / 4)) k)
  · refine .of_support_subset_isCompact ((compact_ball (2 / eps k)).image LC_smooth.continuous) fun z hz => ?_
    --> z : Z;  hz : z ∈ Function.support ((fun k z => ↑χ (eps k * m k z) * Real.exp (-m k z / 4)) k)
    --> ⊢ z ∈ LC '' {w | w 0 ^ 2 + w 1 ^ 2 + q w ≤ 2 / eps k}
    obtain ⟨w, rfl⟩ := h.change.1 z
    --> w : R4;  hz : LC w ∈ Function.support ((fun k z => ↑χ (eps k * m k z) * Real.exp (-m k z / 4)) k)
    --> ⊢ LC w ∈ LC '' {w | w 0 ^ 2 + w 1 ^ 2 + q w ≤ 2 / eps k}
    have : eps k * m k (LC w) ∈ Function.support χ := left_ne_zero_of_mul hz
    rw [χ.support_eq, mem_ball_zero_iff, em] at this
    --> this : ‖eps k * (w 0 ^ 2 + w 1 ^ 2 + soft k w)‖ < χ.rOut
    have h2 := (lt_div_iff₀' (eps_pos k)).2 (show _ < (2 : ℝ) from (Real.le_norm_self _).trans_lt this)
    --> h2 : w 0 ^ 2 + w 1 ^ 2 + soft k w < 2 / eps k
    exact ⟨w, by simp only [Set.mem_ofPred_eq]; linarith [le_soft k w], rfl⟩
  --> k : ℕ;  z : Fin 2 → Space
  --> ⊢ (fun k z => ↑χ (eps k * m k z) * Real.exp (-m k z / 4)) k (z ∘ ⇑(Equiv.swap 0 1)) = 1 * (fun k z => ↑χ (eps k * m k z) * Real.exp (-m k z / 4)) k z
  · obtain ⟨w, rfl⟩ := h.change.1 z
    --> w : R4  ⊢ … k (LC w ∘ ⇑(Equiv.swap 0 1)) = 1 * … k (LC w)
    simp only [← LC_rot, em, soft, q_rot]
    --> ⊢ ↑χ (eps k * (rot w 0 ^ 2 + rot w 1 ^ 2 + √(q w ^ 2 + eps k))) * Real.exp (-(rot w 0 ^ 2 + rot w 1 ^ 2 + √(q w ^ 2 + eps k)) / 4) = 1 * (↑χ (eps k * (w 0 ^ 2 + w 1 ^ 2 + √(q w ^ 2 + eps k))) * Real.exp (-(w 0 ^ 2 + w 1 ^ 2 + √(q w ^ 2 + eps k)) / 4))
    simp only [rot, Matrix.cons_val, one_mul]
  --> ⊢ Bd1 1 (fun k w => (fun k z => ↑χ (eps k * m k z) * Real.exp (-m k z / 4)) k (LC w)) gauss
  · have e : Bd1 0 (fun k _ => eps k) fun _ => 0 := .consts (.of_bounded 1 (fun _ => continuous_const)
      (fun k _ => (abs_of_pos (eps_pos k)).trans_le (eps_le k)) fun _ => eps_lim)
    --> e : Bd1 0 (fun k x => eps k) fun x => 0
    have hχ : ContDiff ℝ 1 χ := χ.contDiff
    obtain ⟨C, hC⟩ := (hχ.continuous_deriv le_rfl).bounded_above_of_compact_support χ.hasCompactSupport.deriv
    --> C : ℝ;  hC : ∀ (x : ℝ), ‖deriv (↑χ) x‖ ≤ C
    have b1 := (e.mul ((Slow.dec (f := fun w => w 0 ^ 2 + w 1 ^ 2) (by slow)).add bd_soft)).comp hχ 1 C
      (fun _ _ => (abs_of_nonneg χ.nonneg).trans_le χ.le_one) fun _ _ => hC _
    --> b1 : Bd1 0 (fun k w => ↑χ (eps k * (w 0 ^ 2 + w 1 ^ 2 + soft k w))) fun w => ↑χ (0 * (w 0 ^ 2 + w 1 ^ 2 + q w))
    have le (k w) : |Real.exp (1 / 4 * q w + -1 / 4 * soft k w)| ≤ 1 := by
      rw [Real.abs_exp, Real.exp_le_one_iff]; /-> ⊢ 1 / 4 * q w + -1 / 4 * soft k w ≤ 0 -/ linarith [le_soft k w]
    have b2 := (((Bd1.const (1 / 4)).mul slow_q.dec).add ((Bd1.const (-1 / 4)).mul bd_soft)).comp Real.contDiff_exp 1 1 le
      (by rwa [Real.deriv_exp])
    --> b2 : Bd1 0 (fun k w => Real.exp (1 / 4 * q w + -1 / 4 * soft k w)) fun w => Real.exp (1 / 4 * q w + -1 / 4 * q w)
    refine (b1.mul (b2.mul dec_gauss)).congr (fun k w => ?_) fun w => ?_
    --> k : ℕ;  w : R4
    --> ⊢ … = ↑χ (eps k * (w 0 ^ 2 + w 1 ^ 2 + soft k w)) * (Real.exp (1 / 4 * q w + -1 / 4 * soft k w) * gauss w)
    · simp only [em, gauss, ← Real.exp_add, Fin.sum_univ_four, q]; congr 2; /-> ⊢ -(w 0 ^ 2 + w 1 ^ 2 + soft k w) / 4 = 1 / 4 * (w 2 ^ 2 + w 3 ^ 2) + -1 / 4 * soft k w + -(w 0 ^ 2 + w 1 ^ 2 + w 2 ^ 2 + w 3 ^ 2) / 4 -/ ring
    --> w : R4
    --> ⊢ gauss w = ↑χ (0 * (w 0 ^ 2 + w 1 ^ 2 + q w)) * (Real.exp (1 / 4 * q w + -1 / 4 * q w) * gauss w)
    · rw [zero_mul, χ.one_of_mem_closedBall (Metric.mem_closedBall_self χ.rIn_pos.le), ← add_mul]; /-> ⊢ gauss w = 1 * (Real.exp ((1 / 4 + -1 / 4) * q w) * gauss w) -/ norm_num

lemma Positive.adm (h : Positive) {s : ℝ} (hs : s * s = 1) (hf : Pull f) : Adm s fun w => 1 / 2 * (f w + s * f (rot w)) * gauss w := by
  obtain ⟨ψ, a, b, c⟩ := hf
  --> ψ : ℕ → Z → ℝ;  a : ∀ (k : ℕ), ContDiff ℝ (↑⊤) (ψ k);  b : Bd1 0 (fun k w => ψ k (LC w)) f
  --> c : Bd1 0 (fun k w => ψ k (LC (rot w))) fun w => f (rot w)
  obtain ⟨φ, a', b'⟩ := h.adm_gauss
  --> φ : ℕ → Z → ℝ;  a' : ∀ (k : ℕ), Test 1 (φ k);  b' : Bd1 1 (fun k w => φ k (LC w)) gauss
  refine ⟨fun k z => 1 / 2 * (ψ k z + s * ψ k (z ∘ Equiv.swap 0 1)) * φ k z, fun k => ⟨?_, (a' k).2.mul_left, fun z => ?_⟩, ?_⟩
  --> k : ℕ  ⊢ ContDiff ℝ (↑⊤) ((fun k z => 1 / 2 * (ψ k z + s * ψ k (z ∘ ⇑(Equiv.swap 0 1))) * φ k z) k)
  · have : ContDiff ℝ (⊤ : ℕ∞) fun z : Z => z ∘ Equiv.swap 0 1 := contDiff_pi.2 fun _ => contDiff_apply ℝ _ _
    exact (contDiff_const.mul ((a k).add (contDiff_const.mul ((a k).comp this)))).mul (a' k).1
  --> k : ℕ;  z : Fin 2 → Space
  --> ⊢ (fun k z => 1 / 2 * (ψ k z + s * ψ k (z ∘ ⇑(Equiv.swap 0 1))) * φ k z) k (z ∘ ⇑(Equiv.swap 0 1)) = s * (fun k z => 1 / 2 * (ψ k z + s * ψ k (z ∘ ⇑(Equiv.swap 0 1))) * φ k z) k z
  · have : (z ∘ Equiv.swap 0 1) ∘ Equiv.swap 0 1 = z := funext fun i => by simp
    simp only [this, (a' k).3]
    --> ⊢ 1 / 2 * (ψ k (z ∘ ⇑(Equiv.swap 0 1)) + s * ψ k z) * (1 * φ k z) = s * (… * φ k z)
    linear_combination -1 / 2 * ψ k (z ∘ Equiv.swap 0 1) * φ k z * hs
  --> ⊢ Bd1 1 (fun k w => (fun k z => 1 / 2 * (ψ k z + s * ψ k (z ∘ ⇑(Equiv.swap 0 1))) * φ k z) k (LC w)) …
  · simpa only [LC_rot] using ((Bd1.const (1 / 2)).mul (b.add ((Bd1.const s).mul c))).mul b'

lemma Bd1.bump {b u} (h : Bd1 0 u f) (hb : Bump b) : Bd1 0 (fun k w => b (u k w)) fun w => b (f w) :=
  let ⟨C, hC⟩ := hb.bound
  h.comp (hb.smooth.of_le (by simp)) C C (fun _ _ => (hC _).1) fun _ _ => (hC _).2

lemma Pull.bump {b} (hb : Bump b) : Pull f → Pull fun w => b (f w)
  | ⟨ψ, x, y, z⟩ => ⟨fun k z => b (ψ k z), fun k => hb.smooth.comp (x k), y.bump hb, z.bump hb⟩

lemma Slow.eval (h : Slow f) (Q : Polynomial ℝ) : Slow fun w => Q.eval (f w) := by
  induction Q using Polynomial.induction_on with
  --> a : ℝ  ⊢ Slow fun w => Polynomial.eval (f w) (Polynomial.C a)
  | C a => simpa using Slow.const a
  --> P : Polynomial ℝ;  hP : Slow fun w => Polynomial.eval (f w) P
  --> hQ : Slow fun w => Polynomial.eval (f w) Q  ⊢ Slow fun w => Polynomial.eval (f w) (P + Q)
  | add P Q hP hQ => simpa using hP.add hQ
  --> n : ℕ;  a : ℝ;  ih : Slow fun w => Polynomial.eval (f w) (Polynomial.C a * Polynomial.X ^ n)
  --> ⊢ Slow fun w => Polynomial.eval (f w) (Polynomial.C a * Polynomial.X ^ (n + 1))
  | monomial n a ih => simpa [pow_succ, mul_assoc] using ih.mul h

/-- The basis of the trial functions. -/
def fam : Fin 4 → Family := ![hermite, hermite, Freud.family, Freud.family]
def Ψ (n : N4) (w : R4) : ℝ := ∏ a, (fam a).φ (n a) (w a)

lemma dec_Ψ (n) : Dec1 1 (Ψ n) := by
  choose Q b hb e using fun a => (fam a).shape (n a)
  --> Q : Fin 4 → Polynomial ℝ;  b : Fin 4 → ℝ → ℝ;  hb : ∀ (a : Fin 4), Bump (b a)
  --> e : ∀ (a : Fin 4) (t : ℝ), (fam a).φ (n a) t = t ^ (n a % 2) * (Polynomial.eval (t ^ 2) (Q a) * b a (t ^ 2)) * Real.exp (-t ^ 2 / 4)
  have t (a) := ((Slow.coord a).eval (.X ^ (n a % 2))).mul (((Slow.coord a).sq.eval (Q a)).mul ((Slow.coord a).sq.dec.bump (hb a)))
  --> t : ∀ (a : Fin 4), Slow fun w => Polynomial.eval (w a) (Polynomial.X ^ (n a % 2)) * (Polynomial.eval (w a ^ 2) (Q a) * b a (w a ^ 2))
  have := ((((t 0).mul (t 1)).mul (t 2)).mul (t 3)).dec.mul dec_gauss
  refine this.congr (fun _ w => ?_) fun w => ?_ <;>
  · simp only [Ψ, e, gauss, Fin.prod_univ_four, Fin.sum_univ_four, neg_add, add_div, Real.exp_add, Polynomial.eval_pow, Polynomial.eval_X]
    ring

@[fun_prop] lemma Family.diff (F : Family) (n) : Differentiable ℝ (F.φ n) := fun t => (F.deriv n t).differentiableAt
@[fun_prop] lemma Ψ_diff (n) : Differentiable ℝ (Ψ n) := (dec_Ψ n).diff'

lemma Ψ_D (n a) : D a (Ψ n) = fun w => lad (fam a).A (fam a).B (-1) (fun m => Ψ (Function.update n a m) w) (n a) := by
  have h (F : Family) (m b) := D_comp (a := a) (f := fun w => w b) (φ' := fun t => lad F.A F.B (-1) (F.φ · t) m) (by fun_prop)
    fun w => F.deriv m (w b)
  --> h : ∀ (F : Family) (m : ℕ) (b : Fin 4), (D a fun w => F.φ m (w b)) = fun w => lad F.A F.B (-1) (fun x => F.φ x (w b)) m * D a (fun w => w b) w
  unfold Ψ
  --> ⊢ (D a fun w => ∏ a, (fam a).φ (n a) (w a)) = fun w => lad (fam a).A (fam a).B (-1) (fun m => ∏ a_1, (fam a_1).φ (Function.update n a m a_1) (w a_1)) (n a)
  simp (disch := fun_prop) only [Fin.prod_univ_four, D_mul, h, D_coord]
  ext w
  --> w : R4  ⊢ (long)
  fin_cases a <;> simp [lad] <;> ring

lemma dec_DΨ (n a) : Dec1 1 (D a (Ψ n)) := by
  have t (c n) := (Bd1.const c).mul (dec_Ψ n)
  --> t : ∀ (c : ℝ) (n : N4), Bd1 1 (fun k w => c * Ψ n w) fun w => c * Ψ n w
  rw [Ψ_D]
  --> ⊢ Dec1 1 fun w => lad (fam a).A (fam a).B (-1) (fun m => Ψ (Function.update n a m) w) (n a)
  exact ((t _ _).add (t _ _)).add ((Bd1.const _).mul ((t _ _).add (t _ _)))

lemma Ψ_DD (n a w) : D a (D a (Ψ n)) w = lad (fam a).A (fam a).B (-1) (lad (fam a).A (fam a).B (-1) ((fam a).φ · (w a))) (n a) *
    ∏ b, if b = a then 1 else (fam b).φ (n b) (w b) := by
  have h (m) : Ψ (Function.update n a m) w = (fam a).φ m (w a) * ∏ b, if b = a then 1 else (fam b).φ (n b) (w b) := by
    fin_cases a <;> simp [Ψ, Fin.prod_univ_four] <;> ring
  rw [Ψ_D]
  --> ⊢ D a (fun w => lad (fam a).A (fam a).B (-1) (fun m => Ψ (Function.update n a m) w) (n a)) w = …
  simp (disch := fun_prop) only [lad, D_add, D_smul, Ψ_D, Function.update_idem, Function.update_self]
  simp only [h]; ring

lemma Ψ_orth (m n) : ∫ w, Ψ m w * Ψ n w = if m = n then 1 else 0 := by
  simp only [Ψ, ← Finset.prod_mul_distrib]
  --> ⊢ ∫ (w : R4), ∏ x, (fam x).φ (m x) (w x) * (fam x).φ (n x) (w x) = if m = n then 1 else 0
  rw [integral_fintype_prod_volume_eq_prod fun a t => (fam a).φ (m a) t * (fam a).φ (n a) t]
  --> ⊢ ∏ i, ∫ (x : ℝ), (fam i).φ (m i) x * (fam i).φ (n i) x = if m = n then 1 else 0
  simp [Family.orth, Finset.prod_ite_zero, funext_iff]

lemma Positive.pull_Ψ (h : Positive) (n : N4) (hn : n 3 % 2 = n 2 % 2) : ∃ A, Pull A ∧ ∀ w, Ψ n w = A w * gauss w := by
  have p0 : Pull fun w => w 0 := .exact cS (by simp [h.coords]) (by unfold cS; fun_prop) (.coord 0) (.coord 0)
  have p1 : Pull fun w => w 1 := .exact cT (by simp [h.coords]) (by unfold cT; fun_prop) (.coord 1) (.coord 1)
  have p2 : Pull fun w => w 2 ^ 2 - w 3 ^ 2 := .exact cX (by simp [h.coords]) (by unfold cX; fun_prop) (by slow)
    (by simp only [rot, Matrix.cons_val]; /-> ⊢ Slow fun w => (-1 * w 3) ^ 2 - w 2 ^ 2 -/ slow)
  have p3 : Pull fun w => 2 * w 2 * w 3 := .exact cY (by simp [h.coords]) (by unfold cY; fun_prop) (by slow)
    (by simp only [rot, Matrix.cons_val]; /-> ⊢ Slow fun w => 2 * (-1 * w 3) * w 2 -/ slow)
  have pq : Pull q := ⟨softZ, softZ_smooth, bd_soft.congr h.soft_eq fun _ => rfl, bd_soft.congr (by simp [h.soft_eq, soft, q_rot]) q_rot⟩
  have pu : Pull fun w => w 2 ^ 2 := ((Pull.const (1 / 2)).mul (pq.add p2)).congr fun w => by unfold q; /-> w : R4  ⊢ w 2 ^ 2 = 1 / 2 * (w 2 ^ 2 + w 3 ^ 2 + (w 2 ^ 2 - w 3 ^ 2)) -/ ring
  have pv : Pull fun w => w 3 ^ 2 := (pq.add ((Pull.const (-1)).mul pu)).congr fun w => by unfold q; /-> w : R4  ⊢ w 3 ^ 2 = w 2 ^ 2 + w 3 ^ 2 + -1 * w 2 ^ 2 -/ ring
  have puv : Pull fun w => w 2 * w 3 := ((Pull.const (1 / 2)).mul p3).congr fun w => by ring
  choose Q b hb e using fun a => (fam a).shape (n a)
  --> Q : Fin 4 → Polynomial ℝ;  b : Fin 4 → ℝ → ℝ;  hb : ∀ (a : Fin 4), Bump (b a)
  --> e : ∀ (a : Fin 4) (t : ℝ), (fam a).φ (n a) t = t ^ (n a % 2) * (Polynomial.eval (t ^ 2) (Q a) * b a (t ^ 2)) * Real.exp (-t ^ 2 / 4)
  have t {a} (h : Pull fun w => w a ^ 2) := (h.eval (Q a)).mul (h.bump (hb a))
  --> t : ∀ {a : Fin 4}, (Pull fun w => w a ^ 2) → Pull fun w => Polynomial.eval (w a ^ 2) (Q a) * b a (w a ^ 2)
  refine ⟨_, (((p0.pow (n 0 % 2)).mul (t (p0.pow 2))).mul ((p1.pow (n 1 % 2)).mul (t (p1.pow 2)))).mul
    ((puv.pow (n 2 % 2)).mul ((t pu).mul (t pv))), fun w => ?_⟩
  --> w : R4
  --> ⊢ Ψ n w = w 0 ^ (n 0 % 2) * (Polynomial.eval (w 0 ^ 2) (Q 0) * b 0 (w 0 ^ 2)) * (w 1 ^ (n 1 % 2) * (Polynomial.eval (w 1 ^ 2) (Q 1) * b 1 (w 1 ^ 2))) * ((w 2 * w 3) ^ (n 2 % 2) * (Polynomial.eval (w 2 ^ 2) (Q 2) * b 2 (w 2 ^ 2) * (Polynomial.eval (w 3 ^ 2) (Q 3) * b 3 (w 3 ^ 2)))) * gauss w
  simp only [Ψ, e, gauss, Fin.prod_univ_four, Fin.sum_univ_four, neg_add, add_div, Real.exp_add, hn]; ring

lemma Ψ_rot (a b j k p : ℕ) (hp : p < 2) (w) : Ψ ![a, b, 2 * j + p, 2 * k + p] (rot w) = (-1) ^ p * Ψ ![a, b, 2 * k + p, 2 * j + p] w := by
  obtain ⟨Q, b, -, hQ⟩ := Freud.family.shape (2 * j + p)
  --> Q : Polynomial ℝ;  b : ℝ → ℝ
  --> hQ : ∀ (t : ℝ), Freud.family.φ (2 * j + p) t = t ^ ((2 * j + p) % 2) * (Polynomial.eval (t ^ 2) Q * b (t ^ 2)) * Real.exp (-t ^ 2 / 4)
  --> ⊢ Ψ ![a, b✝, 2 * j + p, 2 * k + p] (rot w) = (-1) ^ p * Ψ ![a, b✝, 2 * k + p, 2 * j + p] w
  rw [show (2 * j + p) % 2 = p by omega] at hQ
  --> hQ : ∀ (t : ℝ), Freud.family.φ (2 * j + p) t = t ^ p * … * Real.exp (-t ^ 2 / 4)
  simp only [Ψ, Fin.prod_univ_four, fam, rot, Matrix.cons_val, hQ, mul_pow, neg_one_sq, one_mul]; /-> ⊢ hermite.φ a (w 0) * hermite.φ b✝ (w 1) * ((-1) ^ p * w 3 ^ p * (Polynomial.eval (w 3 ^ 2) Q * b (w 3 ^ 2)) * Real.exp (-w 3 ^ 2 / 4)) * Freud.family.φ (2 * k + p) (w 2) = (-1) ^ p * (hermite.φ a (w 0) * hermite.φ b✝ (w 1) * Freud.family.φ (2 * k + p) (w 2) * (w 3 ^ p * (Polynomial.eval (w 3 ^ 2) Q * b (w 3 ^ 2)) * Real.exp (-w 3 ^ 2 / 4))) -/ ring

end Dot
end

/-! ## What the tables in `part` compute -/
noncomputable section
namespace Dot
open Numerics Finset

lemma eta_pos : 0 < eta := by unfold eta; positivity

/-- Two numbers of size at most `2 ^ e`, which differ by at most `eta` times that. -/
structure Near (e : ℕ) (a b : ℝ) : Prop where
  left : |a| ≤ 2 ^ e
  right : |b| ≤ 2 ^ e
  dist : |a - b| ≤ 2 ^ e * eta

namespace Near
variable {e e' : ℕ} {a b a' b' : ℝ}

lemma refl (h : |a| ≤ 2 ^ e) : Near e a a := ⟨h, h, by simp [eta_pos.le]⟩
lemma mono (h : Near e a b) (le : e ≤ e' := by omega) : Near e' a b :=
  have p : (2 : ℝ) ^ e ≤ 2 ^ e' := pow_le_pow_right₀ one_le_two le
  ⟨h.1.trans p, h.2.trans p, h.3.trans (mul_le_mul_of_nonneg_right p eta_pos.le)⟩
lemma add (h : Near e a b) (h' : Near e' a' b') : Near (max e e' + 1) (a + a') (b + b') := by
  obtain ⟨_, _, _⟩ := h.mono (le_max_left e e')
  --> left✝ : |a| ≤ 2 ^ max e e';  right✝ : |b| ≤ 2 ^ max e e';  dist✝ : |a - b| ≤ 2 ^ max e e' * eta
  obtain ⟨_, _, _⟩ := h'.mono (le_max_right e e')
  --> left✝ : |a'| ≤ 2 ^ max e e';  right✝ : |b'| ≤ 2 ^ max e e';  dist✝ : |a' - b'| ≤ 2 ^ max e e' * eta
  constructor <;> simp only [pow_succ, add_sub_add_comm] <;> exact (abs_add_le _ _).trans (by linarith)
lemma sub (h : Near e a b) (h' : Near e' a' b') : Near (max e e' + 1) (a - a') (b - b') :=
  h.add ⟨by simpa using h'.1, by simpa using h'.2, by rw [neg_sub_neg, abs_sub_comm]; /-> ⊢ |a' - b'| ≤ 2 ^ e' * eta -/ exact h'.3⟩
lemma mul (h : Near e a b) (h' : Near e' a' b') : Near (e + e' + 1) (a * a') (b * b') := by
  have m {x y X Y : ℝ} (hx : |x| ≤ X) (hy : |y| ≤ Y) : |x * y| ≤ X * Y :=
    abs_mul x y ▸ mul_le_mul hx hy (abs_nonneg _) ((abs_nonneg _).trans hx)
  have p : (0 : ℝ) ≤ 2 ^ e * 2 ^ e' := by positivity
  constructor <;> simp only [pow_add]
  --> ⊢ |a * a'| ≤ 2 ^ e * 2 ^ e' * 2 ^ 1
  · linarith [m h.1 h'.1]
  --> ⊢ |b * b'| ≤ 2 ^ e * 2 ^ e' * 2 ^ 1
  · linarith [m h.2 h'.2]
  --> ⊢ |a * a' - b * b'| ≤ 2 ^ e * 2 ^ e' * 2 ^ 1 * eta
  · rw [show a * a' - b * b' = a * (a' - b') + (a - b) * b' by ring]
    --> ⊢ |a * (a' - b') + (a - b) * b'| ≤ 2 ^ e * 2 ^ e' * 2 ^ 1 * eta
    exact (abs_add_le _ _).trans (by linarith [m h.1 h'.3, m h.3 h'.2])
lemma sum {n} {a b : ℕ → ℝ} (hn : n ≤ 4096) (h : ∀ i < n, Near e (a i) (b i)) : Near (e + 12) (∑ i ∈ range n, a i) (∑ i ∈ range n, b i) := by
  have m {x : ℕ → ℝ} {X : ℝ} (p : 0 ≤ X) (hx : ∀ i < n, |x i| ≤ X) : |∑ i ∈ range n, x i| ≤ 4096 * X :=
    (abs_sum_le_sum_abs _ _).trans ((sum_le_sum fun i hi => hx i (mem_range.1 hi)).trans (by
      --> x : ℕ → ℝ;  X : ℝ;  p : 0 ≤ X;  hx : ∀ i < n, |x i| ≤ X  ⊢ ∑ i ∈ range n, X ≤ 4096 * X
      rw [sum_const, card_range, nsmul_eq_mul]; gcongr; /-> ⊢ ↑n ≤ 4096 -/ exact_mod_cast hn))
  have := eta_pos
  --> this : 0 < eta
  constructor <;> simp only [pow_add, ← sum_sub_distrib]
  --> ⊢ |∑ i ∈ range n, a i| ≤ 2 ^ e * 2 ^ 12
  · linarith [m (by positivity) fun i hi => (h i hi).1]
  --> ⊢ |∑ i ∈ range n, b i| ≤ 2 ^ e * 2 ^ 12
  · linarith [m (by positivity) fun i hi => (h i hi).2]
  --> ⊢ |∑ x ∈ range n, (a x - b x)| ≤ 2 ^ e * 2 ^ 12 * eta
  · linarith [m (by positivity) fun i hi => (h i hi).3]
end Near

/-- The true recurrence `r` is close to `rho`, and the constants are not huge. -/
structure Sizes (r : ℕ → ℝ) : Prop where
  near : ∀ n < span, Near 3 (rho n) (r n)
  hB : |scaleB| ≤ 2 ^ 10
  hp : |kPlus| ≤ 2 ^ 40
  hm : |kMinus| ≤ 2 ^ 40
  hg : |g| ≤ 2 ^ 40
  hs : span ≤ 8192

abbrev C2 := ℕ → ℕ → ℝ

section
variable (r : ℕ → ℝ)
def K0 (n : ℕ) : ℝ := kPlus * (cuA r n * cuA r n + cuB r n * cuB r n + cuA r (n + 1) * cuA r (n + 1) + cuB r (n + 3) * cuB r (n + 3))
def K1 (n : ℕ) : ℝ := kMinus * (cuA r n * cuA r (n - 1)) + kPlus * (cuB r n * cuA r (n - 2) + cuA r (n + 1) * cuB r (n + 1))
def K2 (n : ℕ) : ℝ := kMinus * (cuA r n * cuB r (n - 1) + cuB r n * cuA r (n - 3))
def K3 (n : ℕ) : ℝ := kMinus * (cuB r n * cuB r (n - 3))

def side (p : ℕ) (x : ℕ → ℝ) (j : ℕ) : ℝ := sq1 r (2 * j + p) * x (j - 1) + sq1 r (2 * j + p + 2) * x (j + 1)
def wide (p : ℕ) (x : ℕ → ℝ) (j : ℕ) : ℝ := K3 r (2 * j + p) * x (j - 3) + K2 r (2 * j + p) * x (j - 2) + K1 r (2 * j + p) * x (j - 1) +
  K1 r (2 * j + p + 2) * x (j + 1) + K2 r (2 * j + p + 4) * x (j + 2) + K3 r (2 * j + p + 6) * x (j + 3)
def qq (p : ℕ) (c : C2) : C2 := fun j k => side r p (c · k) j + side r p (c j) k + (sq0 r (2 * j + p) + sq0 r (2 * k + p)) * c j k
def dd (p : ℕ) (c : C2) : C2 := fun j k => side r p (c · k) j - side r p (c j) k + (sq0 r (2 * j + p) - sq0 r (2 * k + p)) * c j k
def kk (p : ℕ) (c : C2) : C2 := fun j k => wide r p (c · k) j + wide r p (c j) k + (K0 r (2 * j + p) + K0 r (2 * k + p)) * c j k
def cutTo (R m : ℕ) (c : C2) : C2 := fun j k => if k ≤ j + m ∧ j + k < R + m then c j k else 0

def staged (cut : ℕ → C2 → C2) (px ny p : ℕ) (E : ℝ) (c : ℕ → C2) (i : ℕ) : C2 :=
  let h := across (2 * i + px) ny E
  let c' (o : ℕ) := cut 5 (c (i + o - 1))
  let g2 := cut 3 fun j k => scaleB * dd r p (cut 4 (dd r p (c' 1))) j k + (h 5 * c' 0 j k + h 6 * c' 1 j k + h 7 * c' 2 j k)
  let g4 := cut 1 fun j k => scaleB * dd r p (cut 2 (dd r p g2)) j k +
    (h 0 * c (i - 2) j k + h 1 * c' 0 j k + h 2 * c' 1 j k + h 3 * c' 2 j k + h 4 * c (i + 2) j k)
  cut 0 fun j k => qq r p g4 j k + kk r p (c' 1) j k
end

/-- The operator `Lop` on coefficients. -/
abbrev Lc := staged Freud.r fun _ c => c

lemma part_eq (s fa fb i E x y) : part s fa fb i E x y =
    ∑ j ∈ range (min (reach s fa i) (reach s fb i)), ∑ k ∈ range (min (j + 1) (min (reach s fa i) (reach s fb i) - j)),
      (let cut := cutTo (min (reach s fa i) (reach s fb i))
       let L f := staged rho cut (parS s fa) (levelT s fa) (parU s fa) E (coef s f) i j k
       let f := if (if fa = fb then 0 else 1) = 0 then fa else fb
       (x * L fa + y * cut 5 (coef s fa i) j k) * (L f + g * cut 5 (coef s f i) j k)) * ((if k = j then 1 else 2 : ℕ) : ℝ) := rfl

namespace Sizes
variable {r : ℕ → ℝ} (S : Sizes r) {n : ℕ}
include S
lemma at' (h : n < span := by omega) : Near 3 (rho n) (r n) := S.near n h
lemma u0 (h : n + 1 < span := by omega) : Near 8 (sq0 rho n) (sq0 r n) := (S.at'.mul S.at').add (S.at'.mul S.at')
lemma u1 (h : n < span := by omega) : Near 7 (sq1 rho n) (sq1 r n) := S.at'.mul S.at'
lemma A (h : n + 1 < span := by omega) : Near 13 (cuA rho n) (cuA r n) := S.at'.mul ((S.at'.mul S.at').add S.u0)
lemma B (h : n < span := by omega) : Near 11 (cuB rho n) (cuB r n) := S.u1.mul S.at'
lemma k0 (h : n + 3 < span := by omega) : Near 75 (K0 rho n) (K0 r n) :=
  ((Near.refl S.hp).mul ((((S.A.mul S.A).add (S.B.mul S.B)).add (S.A.mul S.A)).add (S.B.mul S.B))).mono
lemma k1 (h : n + 3 < span := by omega) : Near 75 (K1 rho n) (K1 r n) :=
  (((Near.refl S.hm).mul (S.A.mul S.A)).add ((Near.refl S.hp).mul ((S.B.mul S.A).add (S.A.mul S.B)))).mono
lemma k2 (h : n + 3 < span := by omega) : Near 75 (K2 rho n) (K2 r n) := ((Near.refl S.hm).mul ((S.A.mul S.B).add (S.B.mul S.A))).mono
lemma k3 (h : n + 3 < span := by omega) : Near 75 (K3 rho n) (K3 r n) := ((Near.refl S.hm).mul (S.B.mul S.B)).mono
end Sizes

/-- `b` has the symmetry `ε` and vanishes beyond a shell, and `a` is near it on a half triangle with a margin `m`. -/
structure Good (R R' : ℕ) (ε : ℝ) (m e : ℕ) (a b : C2) : Prop where
  agree : ∀ j k, k ≤ j + m → j + k < R + m → Near e (a j k) (b j k)
  symm : ∀ j k, b k j = ε * b j k
  zero : ∀ j k, R' ≤ j + k + m → b j k = 0
  room : 2 * R + 16 ≤ span ∧ m ≤ 5

namespace Good
variable {R R' m p e e' : ℕ} {ε : ℝ} {a b a' b' : C2} {r : ℕ → ℝ}

lemma at' (h : Good R R' ε m e a b) {j k} (le : k ≤ j + m ∧ j + k < R + m := by omega) : Near e (a j k) (b j k) := h.1 j k le.1 le.2
lemma cut (h : Good R R' ε m e a b) : Good R R' ε m e (cutTo R m a) b :=
  ⟨fun j k h1 h2 => by rw [cutTo, if_pos ⟨h1, h2⟩]; exact h.at', h.2, h.3, h.4⟩
lemma mono (h : Good R R' ε m e a b) (n : ℕ) (hn : n ≤ m := by omega) : Good R R' ε n e a b :=
  ⟨fun j k _ _ => h.at', h.2, fun j k _ => h.3 j k (by omega), h.4.1, hn.trans h.4.2⟩
lemma add (h : Good R R' ε m e a b) (h' : Good R R' ε m e' a' b') :
    Good R R' ε m (max e e' + 1) (fun j k => a j k + a' j k) fun j k => b j k + b' j k :=
  ⟨fun j k x y => h.at'.add h'.at', fun j k => by rw [h.2 j k, h'.2 j k]; ring, fun j k x => by simp [h.3 j k x, h'.3 j k x], h.4⟩
lemma smul (h : Good R R' ε m e a b) {x : ℝ} (hx : |x| ≤ 2 ^ e') : Good R R' ε m (e' + e + 1) (fun j k => x * a j k) fun j k => x * b j k :=
  ⟨fun j k x y => (Near.refl hx).mul h.at', fun j k => by rw [h.2 j k]; ring, fun j k x => by simp [h.3 j k x], h.4⟩
lemma qq (h : Good R R' ε (m + 1) e a b) (S : Sizes r) (hp : p < 2) : Good R R' ε m (e + 11) (qq rho p a) (qq r p b) := by
  have := h.4
  --> this : 2 * R + 16 ≤ span ∧ m + 1 ≤ 5
  refine ⟨fun j k _ _ => ?_, fun j k => ?_, fun j k _ => ?_, by omega⟩
  --> j k : ℕ;  x✝¹ : k ≤ j + m;  x✝ : j + k < R + m
  --> ⊢ Near (e + 11) (Dot.qq rho p a j k) (Dot.qq r p b j k)
  · exact ((((S.u1.mul h.at').add (S.u1.mul h.at')).add ((S.u1.mul h.at').add (S.u1.mul h.at'))).add ((S.u0.add S.u0).mul h.at')).mono
  --> j k : ℕ  ⊢ Dot.qq r p b k j = ε * Dot.qq r p b j k
  · simp only [Dot.qq, side, h.2 j k, h.2 j (k - 1), h.2 j (k + 1), h.2 (j - 1) k, h.2 (j + 1) k]; ring
  --> j k : ℕ;  x✝ : R' ≤ j + k + m  ⊢ Dot.qq r p b j k = 0
  · simp (disch := omega) [Dot.qq, h.3, side]
lemma dd (h : Good R R' ε (m + 1) e a b) (S : Sizes r) (hp : p < 2) {ε'} (s : ε = -ε') : Good R R' ε' m (e + 11) (dd rho p a) (dd r p b) := by
  have := h.4
  --> this : 2 * R + 16 ≤ span ∧ m + 1 ≤ 5
  refine ⟨fun j k _ _ => ?_, fun j k => ?_, fun j k _ => ?_, by omega⟩
  --> j k : ℕ;  x✝¹ : k ≤ j + m;  x✝ : j + k < R + m
  --> ⊢ Near (e + 11) (Dot.dd rho p a j k) (Dot.dd r p b j k)
  · exact ((((S.u1.mul h.at').add (S.u1.mul h.at')).sub ((S.u1.mul h.at').add (S.u1.mul h.at'))).add ((S.u0.sub S.u0).mul h.at')).mono
  --> j k : ℕ  ⊢ Dot.dd r p b k j = ε' * Dot.dd r p b j k
  · simp only [Dot.dd, side, h.2 j k, h.2 j (k - 1), h.2 j (k + 1), h.2 (j - 1) k, h.2 (j + 1) k, s]; ring
  --> j k : ℕ;  x✝ : R' ≤ j + k + m  ⊢ Dot.dd r p b j k = 0
  · simp (disch := omega) [Dot.dd, h.3, side]
lemma dd2 (h : Good R R' ε (m + 2) e a b) (S : Sizes r) (hp : p < 2) :
    Good R R' ε m (e + 22) (Dot.dd rho p (cutTo R (m + 1) (Dot.dd rho p a))) (Dot.dd r p (Dot.dd r p b)) :=
  (h.dd S hp (neg_neg ε).symm).cut.dd S hp rfl
lemma kk (h : Good R R' ε 5 0 a b) (S : Sizes r) (hp : p < 2) : Good R R' ε 0 90 (kk rho p a) (kk r p b) := by
  have := h.4
  --> this : 2 * R + 16 ≤ span ∧ 5 ≤ 5
  have w {x y : ℕ → ℝ} {j} (hj : j < R) (n : ∀ l, j ≤ l + 3 ∧ l ≤ j + 3 → Near 0 (x l) (y l)) : Near 81 (wide rho p x j) (wide r p y j) :=
    (((((S.k3.mul (n _ (by omega))).add (S.k2.mul (n _ (by omega)))).add (S.k1.mul (n _ (by omega)))).add (S.k1.mul (n _ (by omega)))).add
      (S.k2.mul (n _ (by omega)))).add (S.k3.mul (n _ (by omega)))
  refine ⟨fun j k _ _ => ?_, fun j k => ?_, fun j k _ => ?_, by omega⟩
  --> j k : ℕ;  x✝¹ : k ≤ j + 0;  x✝ : j + k < R + 0  ⊢ Near 90 (Dot.kk rho p a j k) (Dot.kk r p b j k)
  · exact (((w (x := (a · k)) (y := (b · k)) (j := j) (by omega) fun _ _ => h.at').add
      (w (x := a j) (y := b j) (j := k) (by omega) fun _ _ => h.at')).add ((S.k0.add S.k0).mul h.at')).mono
  --> j k : ℕ  ⊢ Dot.kk r p b k j = ε * Dot.kk r p b j k
  · rw [Dot.kk, funext (h.2 j), h.2 j k, funext (h.2 · k) (f := b k)]; simp only [Dot.kk, wide]; ring
  --> j k : ℕ;  x✝ : R' ≤ j + k + 0  ⊢ Dot.kk r p b j k = 0
  · simp (disch := omega) [Dot.kk, h.3, wide]
end Good

lemma good_staged (S : Sizes Freud.r) {R R' px ny p E i ε} {c : ℕ → C2} (hp : p < 2) (room : 2 * R + 16 ≤ span)
    (hx : ∀ o < 8, |across (2 * i + px) ny E o| ≤ 2 ^ 40) (one : ∀ i j k, |c i j k| ≤ 2 ^ 0) (symm : ∀ i j k, c i k j = ε * c i j k)
    (zero : ∀ l j k, i ≤ l + 2 → l ≤ i + 2 → R' ≤ j + k + 5 → c l j k = 0) :
    Good R R' ε 0 91 (staged rho (cutTo R) px ny p E c i) (Lc px ny p E c i) := by
  have h (l) (h1 : i ≤ l + 2) (h2 : l ≤ i + 2) : Good R R' ε 5 0 (c l) (c l) :=
    ⟨fun _ _ _ _ => .refl (one _ _ _), symm l, fun j k => zero l j k h1 h2, room, le_rfl⟩
  have c0 := (h (i + 0 - 1) (by omega) (by omega)).cut
  --> c0 : Good R R' ε 5 0 (cutTo R 5 (c (i + 0 - 1))) (c (i + 0 - 1))
  have c1 := (h (i + 1 - 1) (by omega) (by omega)).cut
  --> c1 : Good R R' ε 5 0 (cutTo R 5 (c (i + 1 - 1))) (c (i + 1 - 1))
  have c2 := (h (i + 2 - 1) (by omega) (by omega)).cut
  --> c2 : Good R R' ε 5 0 (cutTo R 5 (c (i + 2 - 1))) (c (i + 2 - 1))
  have lo := (h (i - 2) (by omega) (by omega)).mono 1
  --> lo : Good R R' ε 1 0 (c (i - 2)) (c (i - 2))
  have hi := (h (i + 2) (by omega) (by omega)).mono 1
  --> hi : Good R R' ε 1 0 (c (i + 2)) (c (i + 2))
  have g2 := (((c1.dd2 S hp).smul S.hB).add ((((c0.mono 3).smul (hx 5 (by omega))).add ((c1.mono 3).smul (hx 6 (by omega)))).add
    ((c2.mono 3).smul (hx 7 (by omega))))).cut
  have g4 := (((g2.dd2 S hp).smul S.hB).add (((((lo.smul (hx 0 (by omega))).add ((c0.mono 1).smul (hx 1 (by omega)))).add
    ((c1.mono 1).smul (hx 2 (by omega)))).add ((c2.mono 1).smul (hx 3 (by omega)))).add (hi.smul (hx 4 (by omega))))).cut
  exact ((g4.qq S hp).add (c1.kk S hp)).cut

lemma half_sum {F : C2} {R : ℕ} (symm : ∀ j k, F k j = F j k) (zero : ∀ j k, R ≤ j + k → F j k = 0) :
    HasSum (fun n : ℕ × ℕ => F n.1 n.2) (∑ j ∈ range R, ∑ k ∈ range (min (j + 1) (R - j)), F j k * ((if k = j then 1 else 2 : ℕ) : ℝ)) := by
  have key (n) : ∑ j ∈ range n, ∑ k ∈ range n, F j k = ∑ j ∈ range n, ∑ k ∈ range (j + 1), F j k * ((if k = j then 1 else 2 : ℕ) : ℝ) := by
    induction n with
    --> ⊢ ∑ j ∈ range 0, ∑ k ∈ range 0, F j k = ∑ j ∈ range 0, ∑ k ∈ range (j + 1), F j k * ↑(if k = j then 1 else 2)
    | zero => rfl
    | succ n ih =>
      --> ih : ∑ j ∈ range n, ∑ k ∈ range n, F j k = ∑ j ∈ range n, ∑ k ∈ range (j + 1), F j k * ↑(if k = j then 1 else 2)
      --> ⊢ ∑ j ∈ range (n + 1), ∑ k ∈ range (n + 1), F j k = ∑ j ∈ range (n + 1), …
      have : ∑ k ∈ range n, F n k * ((if k = n then 1 else 2 : ℕ) : ℝ) = ∑ k ∈ range n, (F n k + F k n) :=
        sum_congr rfl fun k hk => by simp [(mem_range.1 hk).ne, symm n k, mul_two]
      conv_rhs => rw [sum_range_succ, ← ih, sum_range_succ, this]
      --> ⊢ … = ∑ j ∈ range n, ∑ k ∈ range n, F j k + (∑ k ∈ range n, (F n k + F k n) + F n n * ↑(if n = n then 1 else 2))
      simp [sum_range_succ, sum_add_distrib]; /-> ⊢ ∑ x ∈ range n, ∑ k ∈ range n, F x k + ∑ k ∈ range n, F n k + (∑ x ∈ range n, F x n + F n n) = ∑ x ∈ range n, ∑ k ∈ range n, F x k + (∑ k ∈ range n, F n k + ∑ x ∈ range n, F x n + F n n) -/ ring
  convert hasSum_sum_of_ne_finset_zero (L := .unconditional _) (f := fun n : ℕ × ℕ => F n.1 n.2) (s := range R ×ˢ range R)
    fun n hn => zero _ _ (by simp at hn; omega) using 1
  --> ⊢ ∑ j ∈ range R, … = ∑ b ∈ range R ×ˢ range R, F b.1 b.2
  rw [sum_product, key]
  --> ⊢ … = ∑ j ∈ range R, ∑ k ∈ range (j + 1), F j k * ↑(if k = j then 1 else 2)
  exact sum_congr rfl fun j _ => sum_subset (range_mono (min_le_left _ _)) fun k h1 h2 => by
    --> j : ℕ;  x✝ : j ∈ range R;  k : ℕ;  h1 : k ∈ range (j + 1);  h2 : k ∉ range (min (j + 1) (R - j))
    --> ⊢ F j k * ↑(if k = j then 1 else 2) = 0
    rw [mem_range] at h1 h2; /-> h1 : k < j + 1;  h2 : ¬k < min (j + 1) (R - j) -/ rw [zero j k (by omega), zero_mul]

lemma coef_zero {s f i j k} (h : size s f i ≤ j + k) : coef s f i j k = 0 := if_neg h.not_gt

lemma coef_symm {s f} (hs : s < 2) (hp : parU s f < 2) (i j k) : coef s f i k j = (-1) ^ s * (-1) ^ parU s f * coef s f i j k := by
  simp only [coef, add_comm k j, max_comm k j, min_comm k j]
  --> ⊢ (if j + k < size s f i then if s = parU s f then stored s f i (max j k) (min j k) else if j < k then stored s f i k j else if k < j then -stored s f i j k else 0 else 0) = (-1) ^ s * (-1) ^ parU s f * if j + k < size s f i then if s = parU s f then stored s f i (max j k) (min j k) else if k < j then stored s f i j k else if j < k then -stored s f i k j else 0 else 0
  generalize parU s f = p at hp
  --> p : ℕ;  hp : p < 2
  --> ⊢ (if j + k < size s f i then if s = p then stored s f i (max j k) (min j k) else … else 0) = (-1) ^ s * (-1) ^ p * if j + k < size s f i then if s = p then stored s f i (max j k) (min j k) else … else 0
  interval_cases s <;> interval_cases p <;> simp <;> split_ifs <;> first | omega | simp

/-- The crude bounds on one trial function. -/
def Modest (s f : ℕ) (E : ℝ) : Prop := parS s f < 2 ∧ parU s f < 2 ∧ slices s f ≤ slices s 0 ∧ slices s 0 ≤ 4094 ∧ ∀ i < slices s 0 + 2,
  2 * reach s f i + 16 ≤ span ∧ (∀ o < 8, |across (2 * i + parS s f) (levelT s f) E o| ≤ 2 ^ 40) ∧
    ∀ j < size s f i, ∀ k < min (j + 1) (size s f i - j), |coef s f i j k| ≤ 1

lemma Modest.one {s f E} (h : Modest s f E) (hs : s < 2) (i j k) : |coef s f i j k| ≤ 2 ^ 0 := by
  obtain ⟨-, hp, le, -, h⟩ := h
  --> hp : parU s f < 2;  le : slices s f ≤ slices s 0
  --> h : ∀ i < slices s 0 + 2, 2 * reach s f i + 16 ≤ span ∧ (∀ o < 8, |across (2 * i + parS s f) (levelT s f) E o| ≤ 2 ^ 40) ∧ ∀ j < size s f i, ∀ k < min (j + 1) (size s f i - j), |coef s f i j k| ≤ 1
  by_cases z : size s f i ≤ j + k
  --> z : size s f i ≤ j + k
  · simp [coef_zero z]
  --> z : ¬size s f i ≤ j + k
  have hi : i < slices s f := by by_contra h; /-> h : ¬i < slices s f  ⊢ False -/ simp [size, h] at z
  have := (h i (by omega)).2.2
  --> this : ∀ j < size s f i, ∀ k < min (j + 1) (size s f i - j), |coef s f i j k| ≤ 1
  rcases le_total k j with o | o
  --> o : k ≤ j
  · simpa using this j (by omega) k (by omega)
  --> o : j ≤ k
  · rw [coef_symm hs hp]; /-> ⊢ |(-1) ^ s * (-1) ^ parU s f * coef s f i k j| ≤ 2 ^ 0 -/ simpa using this k (by omega) j (by omega)

theorem sum_part (Z : Sizes Freud.r) {s fa fb} (hs : s < 2) {E x y S : ℝ} (ma : Modest s fa E) (mb : Modest s fb E)
    (e : parU s fa = parU s fb) (hx : |x| ≤ 2 ^ 0) (hy : |y| ≤ 2 ^ 0)
    (h : HasSum (fun n : ℕ × ℕ × ℕ =>
      (x * Lc (parS s fa) (levelT s fa) (parU s fa) E (coef s fa) n.1 n.2.1 n.2.2 + y * coef s fa n.1 n.2.1 n.2.2) *
      (Lc (parS s fa) (levelT s fa) (parU s fa) E (coef s fb) n.1 n.2.1 n.2.2 + g * coef s fb n.1 n.2.1 n.2.2)) S) :
    |∑ i ∈ range (slices s 0 + 2), part s fa fb i E x y - S| ≤ 2 ^ 250 * eta := by
  have oa := ma.one hs
  --> oa : ∀ (i j k : ℕ), |coef s fa i j k| ≤ 2 ^ 0
  have ob := mb.one hs
  --> ob : ∀ (i j k : ℕ), |coef s fb i j k| ≤ 2 ^ 0
  obtain ⟨-, hp, -, h4, ma⟩ := ma
  --> hp : parU s fa < 2;  h4 : slices s 0 ≤ 4094
  --> ma : ∀ i < slices s 0 + 2, 2 * reach s fa i + 16 ≤ span ∧ (∀ o < 8, |across (2 * i + parS s fa) (levelT s fa) E o| ≤ 2 ^ 40) ∧ ∀ j < size s fa i, ∀ k < min (j + 1) (size s fa i - j), |coef s fa i j k| ≤ 1
  have hI := mb.2.2.1
  --> hI : slices s fb ≤ slices s 0
  have sa := coef_symm hs hp
  --> sa : ∀ (i j k : ℕ), coef s fa i k j = (-1) ^ s * (-1) ^ parU s fa * coef s fa i j k
  have sb := coef_symm hs (e ▸ hp)
  --> sb : ∀ (i j k : ℕ), coef s fb i k j = (-1) ^ s * (-1) ^ parU s fb * coef s fb i j k
  rw [← e] at sb
  --> sb : ∀ (i j k : ℕ), coef s fb i k j = (-1) ^ s * (-1) ^ parU s fa * coef s fb i j k
  have sq : ((-1 : ℝ) ^ s * (-1) ^ parU s fa) ^ 2 = 1 := by simp [mul_pow, ← pow_mul, pow_mul']
  generalize (-1 : ℝ) ^ s * (-1) ^ parU s fa = ε at sa sb sq
  --> ε : ℝ;  sa : ∀ (i j k : ℕ), coef s fa i k j = ε * coef s fa i j k
  --> sb : ∀ (i j k : ℕ), coef s fb i k j = ε * coef s fb i j k;  sq : ε ^ 2 = 1
  let L := Lc (parS s fa) (levelT s fa) (parU s fa) E
  let F (i j k : ℕ) : ℝ := (x * L (coef s fa) i j k + y * coef s fa i j k) * (L (coef s fb) i j k + g * coef s fb i j k)
  have slice (i) (hi : i < slices s 0 + 2) : Near 212 (part s fa fb i E x y) (∑' n : ℕ × ℕ, F i n.1 n.2) := by
    have z (f l j k) (h1 : i ≤ l + 2) (h2 : l ≤ i + 2) (h : reach s f i ≤ j + k + 5) : coef s f l j k = 0 := coef_zero (by
      --> f l j k : ℕ;  h1 : i ≤ l + 2;  h2 : l ≤ i + 2;  h : reach s f i ≤ j + k + 5  ⊢ size s f l ≤ j + k
      unfold reach at h
      --> h : max (max (max (size s f (i - 2)) (size s f (i - 1))) (max (size s f (i + 1)) (size s f (i + 2)))) (size s f i) + 5 ≤ j + k + 5
      obtain e | e | e | e | e : l = i - 2 ∨ l = i - 1 ∨ l = i ∨ l = i + 1 ∨ l = i + 2 := by omega
      all_goals rw [e]; omega)
    obtain ⟨room, ac, -⟩ := ma i hi
    --> room : 2 * reach s fa i + 16 ≤ span
    --> ac : ∀ o < 8, |across (2 * i + parS s fa) (levelT s fa) E o| ≤ 2 ^ 40
    have ga := good_staged Z (R := min (reach s fa i) (reach s fb i)) hp (by omega) ac oa sa (z fa)
    --> ga : Good (min (reach s fa i) (reach s fb i)) (reach s fa i) ε 0 91 (staged rho (cutTo (min (reach s fa i) (reach s fb i))) (parS s fa) (levelT s fa) (parU s fa) E (coef s fa) i) (Lc (parS s fa) (levelT s fa) (parU s fa) E (coef s fa) i)
    have gb := good_staged Z (R := min (reach s fa i) (reach s fb i)) hp (by omega) ac ob sb (z fb)
    --> gb : Good (min (reach s fa i) (reach s fb i)) (reach s fb i) ε 0 91 (staged rho (cutTo (min (reach s fa i) (reach s fb i))) (parS s fa) (levelT s fa) (parU s fa) E (coef s fb) i) (Lc (parS s fa) (levelT s fa) (parU s fa) E (coef s fb) i)
    rw [(half_sum (F := F i) (R := min (reach s fa i) (reach s fb i)) (fun j k => ?_) fun j k hjk => ?_).tsum_eq]
    --> ⊢ Near 212 (part s fa fb i E x y) (∑ j ∈ range (min (reach s fa i) (reach s fb i)), ∑ k ∈ range (min (j + 1) (min (reach s fa i) (reach s fb i) - j)), F i j k * ↑(if k = j then 1 else 2))
    · have ef : (if (if fa = fb then 0 else 1) = 0 then fa else fb) = fb := by by_cases h : fa = fb <;> simp [h]
      simp only [part_eq, ef]
      refine Near.sum (e := 200) (by have := Z.hs; omega) fun j _ => Near.sum (e := 188) (by have := Z.hs; omega) fun k hk => ?_
      --> j : ℕ;  x✝ : j < min (reach s fa i) (reach s fb i);  k : ℕ
      --> hk : k < min (j + 1) (min (reach s fa i) (reach s fb i) - j)  ⊢ (long)
      rw [cutTo, cutTo, if_pos (by omega), if_pos (by omega)]
      --> ⊢ Near 188 ((x * staged rho (cutTo (min (reach s fa i) (reach s fb i))) (parS s fa) (levelT s fa) (parU s fa) E (coef s fa) i j k + y * coef s fa i j k) * (staged rho (cutTo (min (reach s fa i) (reach s fb i))) (parS s fa) (levelT s fa) (parU s fa) E (coef s fb) i j k + g * coef s fb i j k) * ↑(if k = j then 1 else 2)) (F i j k * ↑(if k = j then 1 else 2))
      exact ((((Near.refl hx).mul ga.at').add ((Near.refl hy).mul (.refl (oa i j k)))).mul
        (gb.at'.add ((Near.refl Z.hg).mul (.refl (ob i j k))))).mul (.refl (e := 1) (by split_ifs <;> norm_num))
    --> j k : ℕ  ⊢ F i k j = F i j k
    · rw [← one_mul (F i j k), ← sq]
      --> ⊢ F i k j = ε ^ 2 * F i j k
      simp only [F, L, ga.2 j k, gb.2 j k, sa i j k, sb i j k]; /-> ⊢ (x * (ε * Lc (parS s fa) (levelT s fa) (parU s fa) E (coef s fa) i j k) + y * (ε * coef s fa i j k)) * (ε * Lc (parS s fa) (levelT s fa) (parU s fa) E (coef s fb) i j k + g * (ε * coef s fb i j k)) = ε ^ 2 * ((x * Lc (parS s fa) (levelT s fa) (parU s fa) E (coef s fa) i j k + y * coef s fa i j k) * (Lc (parS s fa) (levelT s fa) (parU s fa) E (coef s fb) i j k + g * coef s fb i j k)) -/ ring
    --> j k : ℕ;  hjk : min (reach s fa i) (reach s fb i) ≤ j + k  ⊢ F i j k = 0
    · rcases min_le_iff.1 hjk with h | h
      --> h : reach s fa i ≤ j + k
      · simp [F, L, ga.3 j k h, z fa i j k (by omega) (by omega) (by omega)]
      --> h : reach s fb i ≤ j + k
      · simp [F, L, gb.3 j k h, z fb i j k (by omega) (by omega) (by omega)]
  have total : ∑ i ∈ range (slices s 0 + 2), ∑' n : ℕ × ℕ, F i n.1 n.2 = S := by
    refine (hasSum_sum_of_ne_finset_zero fun i hi => ?_).unique (h.prod_fiberwise fun i => (h.summable.prod_factor i).hasSum)
    --> i : ℕ;  hi : i ∉ range (slices s 0 + 2)  ⊢ ∑' (n : ℕ × ℕ), F i n.1 n.2 = 0
    rw [mem_range] at hi
    --> hi : ¬i < slices s 0 + 2
    have z (l) (h1 : i ≤ l + 2) : coef s fb l = fun _ _ => 0 := funext₂ fun j k => coef_zero (by rw [size, if_neg] <;> omega)
    --> z : ∀ (l : ℕ), i ≤ l + 2 → coef s fb l = fun x x_1 => 0
    have gone (j k) : L (coef s fb) i j k = 0 := by simp (disch := omega) [L, staged, z, qq, dd, kk, side, wide]
    simp [F, gone, z i (by omega)]
  exact total ▸ ((Near.sum (by omega) slice).mono (e' := 250)).3

end Dot
end

/-! ## Finite series in that basis, and the operator on their coefficients -/
noncomputable section
namespace Dot
open Numerics

section
variable {r x : ℕ → ℝ} {t : ℝ} {p : ℕ}

lemma Ladder.side (h : Ladder r t x) (hp : p < 2) (j) :
    side r p (fun j => x (2 * j + p)) j + sq0 r (2 * j + p) * x (2 * j + p) = t ^ 2 * x (2 * j + p) := by
  rw [h.sq]
  --> ⊢ … = sq1 r (2 * j + p) * x (2 * j + p - 2) + sq0 r (2 * j + p) * x (2 * j + p) + sq1 r (2 * j + p + 2) * x (2 * j + p + 2)
  interval_cases p <;> cases j <;> simp [Dot.side, sq1, h.zero, mul_add] <;> ring

lemma Ladder.wide (h : Ladder r t x) (hp : p < 2) (j) : wide r p (fun j => x (2 * j + p)) j + K0 r (2 * j + p) * x (2 * j + p) =
    16 * scaleB * scaleP * (t ^ 6 * x (2 * j + p)) - mu / (16 * b2) * lad (cuA r) (cuB r) (-1) (lad (cuA r) (cuB r) (-1) x) (2 * j + p) := by
  have e (n) : t ^ 6 * x n = lad (cuA r) (cuB r) 1 (lad (cuA r) (cuB r) 1 x) n := by
    have := h.cube n
    --> this : t ^ 3 * x n = lad (cuA r) (cuB r) 1 x n
    rw [← funext h.cube]; unfold lad at *; /-> this : t ^ 3 * x n = cuA r n * x (n - 1) + cuB r n * x (n - 3) + 1 * (cuA r (n + 1) * x (n + 1) + cuB r (n + 3) * x (n + 3))  ⊢ t ^ 6 * x n = cuA r n * (fun x_1 => t ^ 3 * x x_1) (n - 1) + cuB r n * (fun x_1 => t ^ 3 * x x_1) (n - 3) + 1 * (cuA r (n + 1) * (fun x_1 => t ^ 3 * x x_1) (n + 1) + cuB r (n + 3) * (fun x_1 => t ^ 3 * x x_1) (n + 3)) -/ linear_combination t ^ 3 * this
  have z : cuA r 0 = 0 ∧ cuB r 0 = 0 ∧ cuB r 1 = 0 ∧ cuB r 2 = 0 := by simp [cuA, cuB, h.zero]
  rw [e]
  --> ⊢ … = 16 * scaleB * scaleP * lad (cuA r) (cuB r) 1 (lad (cuA r) (cuB r) 1 x) (2 * j + p) - …
  interval_cases p <;> rcases j with _ | _ | _ | j <;> simp [Dot.wide, K0, K1, K2, K3, lad, z, Nat.mul_add, kPlus, kMinus] <;> ring

lemma Ladder.across (h : Ladder (fun n => √n) t x) (hp : p < 2) (i ny E) :
    let a := across (2 * i + p) ny E
    let y i := x (2 * i + p)
    a 5 * y (i - 1) + a 6 * y i + a 7 * y (i + 1) = (6 * t ^ 2 - 18 * scaleP) * y i ∧
    a 0 * y (i - 2) + a 1 * y (i - 1) + a 2 * y i + a 3 * y (i + 1) + a 4 * y (i + 2) =
      (t ^ 4 - alpha * t ^ 2 + mu / (8 * a2) * (2 * (2 * i + p : ℕ) + 1) + scaleP ^ 2 + mu * (ny + 1 / 2 - E)) * y i := by
  intro a y
  --> a y : ℕ → ℝ
  --> ⊢ a 5 * y (i - 1) + a 6 * y i + a 7 * y (i + 1) = (6 * t ^ 2 - 18 * scaleP) * y i ∧ a 0 * y (i - 2) + a 1 * y (i - 1) + a 2 * y i + a 3 * y (i + 1) + a 4 * y (i + 2) = (t ^ 4 - alpha * t ^ 2 + mu / (8 * a2) * (2 * ↑(2 * i + p) + 1) + scaleP ^ 2 + mu * (↑ny + 1 / 2 - E)) * y i
  have e (i) : t ^ 2 * y i = s1 (2 * i + p) * y (i - 1) + (2 * (2 * i + p) + 1) * y i + s1 (2 * i + p + 2) * y (i + 1) := by
    rw [← h.side hp]
    --> ⊢ Dot.side (fun n => √↑n) p (fun j => x (2 * j + p)) i + sq0 (fun n => √↑n) (2 * i + p) * x (2 * i + p) = …
    simp only [Dot.side, sq0, sq1, s1, y, Real.mul_self_sqrt (Nat.cast_nonneg _)]; push_cast; /-> ⊢ √(2 * ↑i + ↑p) * √↑(2 * i + p - 1) * x (2 * (i - 1) + p) + √(2 * ↑i + ↑p + 2) * √(2 * ↑i + ↑p + 1) * x (2 * (i + 1) + p) + (2 * ↑i + ↑p + (2 * ↑i + ↑p + 1)) * x (2 * i + p) = √(2 * ↑i + ↑p) * √↑(2 * i + p - 1) * x (2 * (i - 1) + p) + (2 * (2 * ↑i + ↑p) + 1) * x (2 * i + p) + √(2 * ↑i + ↑p + 2) * √(2 * ↑i + ↑p + 1) * x (2 * (i + 1) + p) -/ ring
  have z : s1 0 = 0 ∧ s1 1 = 0 := by simp [s1]
  clear_value y
  constructor
  --> ⊢ a 5 * y (i - 1) + a 6 * y i + a 7 * y (i + 1) = (6 * t ^ 2 - 18 * scaleP) * y i
  · simp [a, Numerics.across]; /-> ⊢ 6 * s1 (2 * i + p) * y (i - 1) + (6 * (2 * (2 * ↑i + ↑p) + 1) - 18 * scaleP) * y i + 6 * s1 (2 * i + p + 2) * y (i + 1) = (6 * t ^ 2 - 18 * scaleP) * y i -/ linear_combination -6 * e i
  --> ⊢ a 0 * y (i - 2) + a 1 * y (i - 1) + a 2 * y i + a 3 * y (i + 1) + a 4 * y (i + 2) = (t ^ 4 - alpha * t ^ 2 + mu / (8 * a2) * (2 * ↑(2 * i + p) + 1) + scaleP ^ 2 + mu * (↑ny + 1 / 2 - E)) * y i
  · have : t ^ 4 * y i = s1 (2 * i + p) * (t ^ 2 * y (i - 1)) + (2 * (2 * i + p) + 1) * (t ^ 2 * y i) + s1 (2 * i + p + 2) * (t ^ 2 * y (i + 1)) := by
      linear_combination t ^ 2 * e i
    simp only [add_mul _ _ (y i), sub_mul _ _ (y i), mul_assoc alpha, this, e, a]
    clear * - hp z
    interval_cases p <;> rcases i with _ | _ | i <;> simp [Numerics.across, z, Nat.mul_add] <;> ring
end

def basis (px ny p i j k : ℕ) : R4 → ℝ := Ψ ![2 * i + px, ny, 2 * j + p, 2 * k + p]

theorem Lop_basis {px p} (hx : px < 2) (hp : p < 2) (ny E i j k w) :
    Lop E (basis px ny p i j k) w = Lc px ny p E (fun i j k => basis px ny p i j k w) i j k := by
  let B (z : ℝ) : C2 := fun j k => z * (Freud.φ (2 * j + p) (w 2) * Freud.φ (2 * k + p) (w 3) * hermite.φ ny (w 1))
  have eb (i j k) : basis px ny p i j k w = B (hermite.φ (2 * i + px) (w 0)) j k := by
    simp only [basis, Ψ, Fin.prod_univ_four, fam, Matrix.cons_val, B, Freud.family]; /-> ⊢ hermite.φ (2 * i + px) (w 0) * hermite.φ ny (w 1) * Freud.φ (2 * j + p) (w 2) * Freud.φ (2 * k + p) (w 3) = hermite.φ (2 * i + px) (w 0) * (Freud.φ (2 * j + p) (w 2) * Freud.φ (2 * k + p) (w 3) * hermite.φ ny (w 1)) -/ ring
  have su := (Freud.ladder (w 2)).side hp
  --> su : ∀ (j : ℕ), side Freud.r p (fun j => Freud.φ (2 * j + p) (w 2)) j + sq0 Freud.r (2 * j + p) * Freud.φ (2 * j + p) (w 2) = w 2 ^ 2 * Freud.φ (2 * j + p) (w 2)
  have sv := (Freud.ladder (w 3)).side hp
  --> sv : ∀ (j : ℕ), side Freud.r p (fun j => Freud.φ (2 * j + p) (w 3)) j + sq0 Freud.r (2 * j + p) * Freud.φ (2 * j + p) (w 3) = w 3 ^ 2 * Freud.φ (2 * j + p) (w 3)
  unfold side at su sv
  --> su : ∀ (j : ℕ), sq1 Freud.r (2 * j + p) * … (j - 1) + sq1 Freud.r (2 * j + p + 2) * (fun j => Freud.φ (2 * j + p) (w 2)) (j + 1) + … = w 2 ^ 2 * Freud.φ (2 * j + p) (w 2)
  --> sv : ∀ (j : ℕ), sq1 Freud.r (2 * j + p) * … (j - 1) + sq1 Freud.r (2 * j + p + 2) * (fun j => Freud.φ (2 * j + p) (w 3)) (j + 1) + … = w 3 ^ 2 * Freud.φ (2 * j + p) (w 3)
  have eq (z) : qq Freud.r p (B z) = B (q w * z) := funext₂ fun j k => by
    --> z : ℝ  ⊢ qq Freud.r p (B z) j k = B (q w * z) j k
    simp only [qq, side, B, q]
    linear_combination z * hermite.φ ny (w 1) * (Freud.φ (2 * k + p) (w 3) * su j + Freud.φ (2 * j + p) (w 2) * sv k)
  have ed (z) : dd Freud.r p (B z) = B ((w 2 ^ 2 - w 3 ^ 2) * z) := funext₂ fun j k => by
    --> z : ℝ  ⊢ dd Freud.r p (B z) j k = B ((w 2 ^ 2 - w 3 ^ 2) * z) j k
    simp only [dd, side, B]
    linear_combination z * hermite.φ ny (w 1) * (Freud.φ (2 * k + p) (w 3) * su j - Freud.φ (2 * j + p) (w 2) * sv k)
  have ea (z z' j k) : B z j k + B z' j k = B (z + z') j k := (add_mul _ _ _).symm
  have em (z z' j k) : z * B z' j k = B (z * z') j k := (mul_assoc _ _ _).symm
  obtain ⟨x1, x2⟩ := Ladder.across (hermite.ladder (w 0)) hx i ny E
  --> x1 : across (2 * i + px) ny E 5 * (fun i => hermite.φ (2 * i + px) (w 0)) (i - 1) + across (2 * i + px) ny E 6 * (fun i => hermite.φ (2 * i + px) (w 0)) i + across (2 * i + px) ny E 7 * (fun i => hermite.φ (2 * i + px) (w 0)) (i + 1) = (6 * w 0 ^ 2 - 18 * scaleP) * (fun i => hermite.φ (2 * i + px) (w 0)) i
  simp only [Lc, staged, eb, Nat.add_zero, Nat.add_sub_cancel, show i + 2 - 1 = i + 1 from rfl, ed, eq, ea, em, x1, x2]
  have dd (a) : D a (D a (basis px ny p i j k)) w = lad (fam a).A (fam a).B (-1) (lad (fam a).A (fam a).B (-1) ((fam a).φ · (w a)))
      (![2 * i + px, ny, 2 * j + p, 2 * k + p] a) * ∏ b, if b = a then 1 else (fam b).φ (![2 * i + px, ny, 2 * j + p, 2 * k + p] b) (w b) :=
    Ψ_DD _ a w
  have wu := (Freud.ladder (w 2)).wide hp j
  --> wu : wide Freud.r p (fun j => Freud.φ (2 * j + p) (w 2)) j + K0 Freud.r (2 * j + p) * Freud.φ (2 * j + p) (w 2) = 16 * scaleB * scaleP * (w 2 ^ 6 * Freud.φ (2 * j + p) (w 2)) - mu / (16 * b2) * lad (cuA Freud.r) (cuB Freud.r) (-1) (lad (cuA Freud.r) (cuB Freud.r) (-1) fun x => Freud.φ x (w 2)) (2 * j + p)
  --> ⊢ (long)
  have wv := (Freud.ladder (w 3)).wide hp k
  --> wv : wide Freud.r p (fun j => Freud.φ (2 * j + p) (w 3)) k + K0 Freud.r (2 * k + p) * Freud.φ (2 * k + p) (w 3) = 16 * scaleB * scaleP * (w 3 ^ 6 * Freud.φ (2 * k + p) (w 3)) - mu / (16 * b2) * lad (cuA Freud.r) (cuB Freud.r) (-1) (lad (cuA Freud.r) (cuB Freud.r) (-1) fun x => Freud.φ x (w 3)) (2 * k + p)
  --> ⊢ (long)
  unfold wide at wu wv
  --> wu : K3 Freud.r (2 * j + p) * … (j - 3) + K2 Freud.r (2 * j + p) * (fun j => Freud.φ (2 * j + p) (w 2)) (j - 2) + K1 Freud.r (2 * j + p) * (fun j => Freud.φ (2 * j + p) (w 2)) (j - 1) + K1 Freud.r (2 * j + p + 2) * (fun j => Freud.φ (2 * j + p) (w 2)) (j + 1) + K2 Freud.r (2 * j + p + 4) * (fun j => Freud.φ (2 * j + p) (w 2)) (j + 2) + K3 Freud.r (2 * j + p + 6) * (fun j => Freud.φ (2 * j + p) (w 2)) (j + 3) + … = …
  --> wv : K3 Freud.r (2 * k + p) * … (k - 3) + K2 Freud.r (2 * k + p) * (fun j => Freud.φ (2 * j + p) (w 3)) (k - 2) + K1 Freud.r (2 * k + p) * (fun j => Freud.φ (2 * j + p) (w 3)) (k - 1) + K1 Freud.r (2 * k + p + 2) * (fun j => Freud.φ (2 * j + p) (w 3)) (k + 1) + K2 Freud.r (2 * k + p + 4) * (fun j => Freud.φ (2 * j + p) (w 3)) (k + 2) + K3 Freud.r (2 * k + p + 6) * (fun j => Freud.φ (2 * j + p) (w 3)) (k + 3) + … = …
  --> ⊢ (long)
  simp only [Lop, Fin.sum_univ_four, dd, Fin.prod_univ_four, Fin.reduceEq, if_true, if_false, fam, Matrix.cons_val, hermite_eigen, eb,
    mass, pot, q, kk, wide, B, Freud.family, alpha]
  linear_combination -hermite.φ (2 * i + px) (w 0) * hermite.φ ny (w 1) * (Freud.φ (2 * k + p) (w 3) * wu + Freud.φ (2 * j + p) (w 2) * wv)

/-- The finite series in the sector `(px, ny, p)`. -/
inductive Series (px ny p : ℕ) : (R4 → ℝ) → Prop
  | basis (i j k) : Series px ny p (basis px ny p i j k)
  | add {f f'} : Series px ny p f → Series px ny p f' → Series px ny p fun w => f w + f' w
  | smul {f} : Series px ny p f → ∀ x : ℝ, Series px ny p fun w => x * f w

variable {px ny p : ℕ} {c c' : ℕ → C2} {f f' : R4 → ℝ}

lemma basis_orth (i j k i' j' k') : ∫ w, basis px ny p i j k w * basis px ny p i' j' k' w = if (i, j, k) = (i', j', k') then 1 else 0 := by
  simp [basis, Ψ_orth]

namespace Series

lemma congr (h : Series px ny p f) (e : ∀ w, f' w = f w) : Series px ny p f' := by rwa [funext e]

lemma dec (h : Series px ny p f) : Dec1 1 f := by
  induction h with
  --> ⊢ Dec1 1 (Dot.basis px ny p i✝ j✝ k✝)
  | basis => exact dec_Ψ _
  --> a✝¹ : Series px ny p f✝;  a✝ : Series px ny p f'✝;  a : Dec1 1 f✝;  b : Dec1 1 f'✝
  --> ⊢ Dec1 1 fun w => f✝ w + f'✝ w
  | add _ _ a b => exact a.add b
  --> a✝ : Series px ny p f✝;  x : ℝ;  a : Dec1 1 f✝  ⊢ Dec1 1 fun w => x * f✝ w
  | smul _ x a => exact (Bd1.const x).mul a

lemma dec' (h : Series px ny p f) (a) : Dec1 1 (D a f) := by
  induction h with
  --> ⊢ Dec1 1 (D a (Dot.basis px ny p i✝ j✝ k✝))
  | basis => exact dec_DΨ _ _
  --> h : Series px ny p f✝;  h' : Series px ny p f'✝;  a : Dec1 1 (D a✝ f✝);  b : Dec1 1 (D a✝ f'✝)
  --> ⊢ Dec1 1 (D a✝ fun w => f✝ w + f'✝ w)
  | add h h' a b => rw [D_add h.dec.diff' h'.dec.diff']; /-> ⊢ Dec1 1 fun w => D a✝ f✝ w + D a✝ f'✝ w -/ exact a.add b
  --> h : Series px ny p f✝;  x : ℝ;  a : Dec1 1 (D a✝ f✝)  ⊢ Dec1 1 (D a✝ fun w => x * f✝ w)
  | smul h x a => rw [D_smul x h.dec.diff']; /-> ⊢ Dec1 1 fun w => x * D a✝ f✝ w -/ exact (Bd1.const x).mul a

lemma orth {px' ny' p'} (hx : px < 2) (hp : p < 2) (hx' : px' < 2) (hp' : p' < 2) (ne : ¬(px = px' ∧ ny = ny' ∧ p = p'))
    (h : Series px ny p f) (h' : Series px' ny' p' f') : ∫ w, f w * f' w = 0 := by
  induction h with
  --> u : Series px ny p f✝;  v : Series px ny p f'✝;  a : ∫ (w : R4), f✝ w * f' w = 0
  --> b : ∫ (w : R4), f'✝ w * f' w = 0  ⊢ ∫ (w : R4), (fun w => f✝ w + f'✝ w) w * f' w = 0
  | add u v a b => simp [add_mul, integral_add (u.dec.bd.int h'.dec.bd) (v.dec.bd.int h'.dec.bd), a, b]
  --> a✝ : Series px ny p f✝;  x : ℝ;  a : ∫ (w : R4), f✝ w * f' w = 0
  --> ⊢ ∫ (w : R4), (fun w => x * f✝ w) w * f' w = 0
  | smul _ x a => simp [mul_assoc, integral_const_mul, a]
  | basis i j k =>
    --> i j k : ℕ  ⊢ ∫ (w : R4), Dot.basis px ny p i j k w * f' w = 0
    unfold Dot.basis
    --> ⊢ ∫ (w : R4), Ψ ![2 * i + px, ny, 2 * j + p, 2 * k + p] w * f' w = 0
    induction h' with
    --> u : Series px' ny' p' f✝;  v : Series px' ny' p' f'✝
    --> a : ∫ (w : R4), Ψ ![2 * i + px, ny, 2 * j + p, 2 * k + p] w * f✝ w = 0
    --> b : ∫ (w : R4), Ψ ![2 * i + px, ny, 2 * j + p, 2 * k + p] w * f'✝ w = 0
    --> ⊢ ∫ (w : R4), Ψ ![2 * i + px, ny, 2 * j + p, 2 * k + p] w * (fun w => f✝ w + f'✝ w) w = 0
    | add u v a b => simp [mul_add, integral_add ((dec_Ψ _).bd.int u.dec.bd) ((dec_Ψ _).bd.int v.dec.bd), a, b]
    --> a✝ : Series px' ny' p' f✝;  x : ℝ
    --> a : ∫ (w : R4), Ψ ![2 * i + px, ny, 2 * j + p, 2 * k + p] w * f✝ w = 0
    --> ⊢ ∫ (w : R4), Ψ ![2 * i + px, ny, 2 * j + p, 2 * k + p] w * (fun w => x * f✝ w) w = 0
    | smul _ x a => simp [mul_left_comm _ x, integral_const_mul, a]
    --> i' j' k' : ℕ
    --> ⊢ ∫ (w : R4), Ψ ![2 * i + px, ny, 2 * j + p, 2 * k + p] w * Dot.basis px' ny' p' i' j' k' w = 0
    | basis i' j' k' => rw [Dot.basis, Ψ_orth, if_neg]; simp only [Matrix.vecCons_inj]; /-> ⊢ ¬(2 * i + px = 2 * i' + px' ∧ ny = ny' ∧ 2 * j + p = 2 * j' + p' ∧ 2 * k + p = 2 * k' + p' ∧ True) -/ omega

lemma pull (P : Positive) (h : Series px ny p f) : ∃ A, Pull A ∧ ∀ w, f w = A w * gauss w := by
  induction h with
  --> i j k : ℕ  ⊢ ∃ A, Pull A ∧ ∀ (w : R4), Dot.basis px ny p i j k w = A w * gauss w
  | basis i j k => exact P.pull_Ψ _ (by simp)
  | add _ _ a b =>
    --> a✝¹ : Series px ny p f✝;  a✝ : Series px ny p f'✝;  a : ∃ A, Pull A ∧ ∀ (w : R4), f✝ w = A w * gauss w
    --> b : ∃ A, Pull A ∧ ∀ (w : R4), f'✝ w = A w * gauss w
    --> ⊢ ∃ A, Pull A ∧ ∀ (w : R4), (fun w => f✝ w + f'✝ w) w = A w * gauss w
    obtain ⟨A, hA, e⟩ := a
    --> A : R4 → ℝ;  hA : Pull A;  e : ∀ (w : R4), f✝ w = A w * gauss w
    obtain ⟨B, hB, e'⟩ := b
    --> B : R4 → ℝ;  hB : Pull B;  e' : ∀ (w : R4), f'✝ w = B w * gauss w
    exact ⟨_, hA.add hB, fun w => by simp only [e, e']; /-> w : R4  ⊢ A w * gauss w + B w * gauss w = (A w + B w) * gauss w -/ ring⟩
  | smul _ x a =>
    --> a✝ : Series px ny p f✝;  x : ℝ;  a : ∃ A, Pull A ∧ ∀ (w : R4), f✝ w = A w * gauss w
    --> ⊢ ∃ A, Pull A ∧ ∀ (w : R4), (fun w => x * f✝ w) w = A w * gauss w
    obtain ⟨A, hA, e⟩ := a
    --> A : R4 → ℝ;  hA : Pull A;  e : ∀ (w : R4), f✝ w = A w * gauss w
    exact ⟨_, (Pull.const x).mul hA, fun w => by simp only [e]; /-> w : R4  ⊢ x * (A w * gauss w) = x * A w * gauss w -/ ring⟩

end Series

/-- `Lc` preserves every linear relation. -/
lemma Lc_linear (T : (R4 → ℝ) → ℝ → Prop) (add : ∀ {f f' x x'}, T f x → T f' x' → T (fun w => f w + f' w) (x + x'))
    (mul : ∀ {z f x}, T f x → T (fun w => z * f w) (z * x)) {F : R4 → ℕ → C2} (h : ∀ {i j k}, T (F · i j k) (c i j k)) (E i j k) :
    T (fun w => Lc px ny p E (F w) i j k) (Lc px ny p E c i j k) := by
  have sub {f f' x x'} (a : T f x) (b : T f' x') : T (fun w => f w - f' w) (x - x') := by
    simpa [sub_eq_add_neg] using add a (mul (z := -1) b)
  have hd {F : R4 → C2} {c : C2} (h : ∀ {j k}, T (F · j k) (c j k)) {j k} : T (fun w => dd Freud.r p (F w) j k) (dd Freud.r p c j k) :=
    add (sub (add (mul h) (mul h)) (add (mul h) (mul h))) (mul h)
  simp only [Lc, staged, qq, kk, side, wide]
  repeat' with_reducible first | exact h | apply add | apply mul | (apply hd; intro _ _)

/-- `f` is the finite series with the coefficients `c`. -/
structure Rep (px ny p : ℕ) (c : ℕ → C2) (f : R4 → ℝ) : Prop where
  series : Series px ny p f
  eq : ∀ i j k, ∫ w, basis px ny p i j k w * f w = c i j k

namespace Rep

lemma dec (h : Rep px ny p c f) : Dec1 1 f := h.1.dec

lemma congr (h : Rep px ny p c f) (e : ∀ i j k, c' i j k = c i j k) (e' : ∀ w, f' w = f w) : Rep px ny p c' f' := by
  rwa [funext₃ e, funext e']

lemma add (h : Rep px ny p c f) (h' : Rep px ny p c' f') : Rep px ny p (fun i j k => c i j k + c' i j k) fun w => f w + f' w :=
  ⟨h.1.add h'.1, fun i j k => by
    --> ⊢ ∫ (w : R4), basis px ny p i j k w * (f w + f' w) = c i j k + c' i j k
    simp only [mul_add, ← h.2, ← h'.2]; /-> ⊢ ∫ (w : R4), basis px ny p i j k w * f w + basis px ny p i j k w * f' w = (∫ (w : R4), basis px ny p i j k w * f w) + ∫ (w : R4), basis px ny p i j k w * f' w -/ exact integral_add ((dec_Ψ _).bd.int h.dec.bd) ((dec_Ψ _).bd.int h'.dec.bd)⟩

lemma smul (h : Rep px ny p c f) (x : ℝ) : Rep px ny p (fun i j k => x * c i j k) fun w => x * f w :=
  ⟨h.1.smul x, fun i j k => by simp only [mul_left_comm _ x, integral_const_mul, h.2]⟩

theorem op (hx : px < 2) (hp : p < 2) (h : Rep px ny p c f) (E) : Rep px ny p (Lc px ny p E c) (Lop E f) := by
  have key := Lc_linear (px := px) (ny := ny) (p := p) (c := c) (F := fun w i j k => basis px ny p i j k w)
    (fun F x => Series px ny p F ∧ ∫ w, F w * f w = x)
    (fun a b => ⟨a.1.add b.1, by simp only [add_mul, integral_add (a.1.dec.bd.int h.dec.bd) (b.1.dec.bd.int h.dec.bd), a.2, b.2]⟩)
    (fun a => ⟨a.1.smul _, by simp only [mul_assoc, integral_const_mul, a.2]⟩) (fun {i j k} => ⟨.basis i j k, h.2 i j k⟩) E
  --> key : ∀ (i j k : ℕ), (Series px ny p fun w => Lc px ny p E (fun i j k => basis px ny p i j k w) i j k) ∧ ∫ (w : R4), (fun w => Lc px ny p E (fun i j k => basis px ny p i j k w) i j k) w * f w = Lc px ny p E c i j k
  simp only [← Lop_basis hx hp] at key
  --> key : ∀ (i j k : ℕ), (Series px ny p fun w => Lop E (basis px ny p i j k) w) ∧ ∫ (w : R4), Lop E (basis px ny p i j k) w * f w = Lc px ny p E c i j k
  refine ⟨?_, fun i j k => ?_⟩
  --> ⊢ Series px ny p (Lop E f)
  · have closed (f') (h' : Series px ny p f') : Series px ny p (Lop E f') := by
      induction h' with
      --> i j k : ℕ  ⊢ Series px ny p (Lop E (basis px ny p i j k))
      | basis i j k => exact (key i j k).1
      | add u v a b =>
        --> u : Series px ny p f✝;  v : Series px ny p f'✝;  a : Series px ny p (Lop E f✝)
        --> b : Series px ny p (Lop E f'✝)  ⊢ Series px ny p (Lop E fun w => f✝ w + f'✝ w)
        exact (a.add b).congr fun w => by
          --> w : R4  ⊢ Lop E (fun w => f✝ w + f'✝ w) w = Lop E f✝ w + Lop E f'✝ w
          simp only [Lop, D_add u.dec.diff' v.dec.diff', D_add (u.dec' _).diff' (v.dec' _).diff', Fin.sum_univ_four]; ring
      | smul u x a =>
        --> u : Series px ny p f✝;  x : ℝ;  a : Series px ny p (Lop E f✝)
        --> ⊢ Series px ny p (Lop E fun w => x * f✝ w)
        exact (a.smul x).congr fun w => by simp only [Lop, D_smul x u.dec.diff', D_smul x (u.dec' _).diff', Fin.sum_univ_four]; /-> w : R4  ⊢ -(mass 0 w * (x * D 0 (D 0 f✝) w)) + -(mass 1 w * (x * D 1 (D 1 f✝) w)) + -(mass 2 w * (x * D 2 (D 2 f✝) w)) + -(mass 3 w * (x * D 3 (D 3 f✝) w)) + pot E w * (x * f✝ w) = x * (-(mass 0 w * D 0 (D 0 f✝) w) + -(mass 1 w * D 1 (D 1 f✝) w) + -(mass 2 w * D 2 (D 2 f✝) w) + -(mass 3 w * D 3 (D 3 f✝) w) + pot E w * f✝ w) -/ ring
    exact closed f h.1
  --> i j k : ℕ  ⊢ ∫ (w : R4), basis px ny p i j k w * Lop E f w = Lc px ny p E c i j k
  · have b := Series.basis (px := px) (ny := ny) (p := p) i j k
    --> b : Series px ny p (basis px ny p i j k)
    rw [← (key i j k).2, ← form_eq E b.dec b.dec' h.dec, form_symm, form_eq E h.dec h.1.dec' b.dec]
    --> ⊢ ∫ (w : R4), basis px ny p i j k w * Lop E f w = ∫ (w : R4), Lop E f w * basis px ny p i j k w
    simp only [mul_comm]

lemma inner (h : Rep px ny p c f) (h' : Rep px ny p c' f') :
    HasSum (fun n : ℕ × ℕ × ℕ => c n.1 n.2.1 n.2.2 * c' n.1 n.2.1 n.2.2) (∫ w, f w * f' w) := by
  simp only [← h.2]
  --> ⊢ HasSum (fun n => (∫ (w : R4), basis px ny p n.1 n.2.1 n.2.2 w * f w) * c' n.1 n.2.1 n.2.2) (∫ (w : R4), f w * f' w)
  replace h := h.1
  --> h : Series px ny p f
  induction h with
  | add u v a b =>
    --> u : Series px ny p f✝;  v : Series px ny p f'✝
    --> a : HasSum (fun n => (∫ (w : R4), basis px ny p n.1 n.2.1 n.2.2 w * f✝ w) * c' n.1 n.2.1 n.2.2) (∫ (w : R4), f✝ w * f' w)
    --> b : HasSum (fun n => (∫ (w : R4), basis px ny p n.1 n.2.1 n.2.2 w * f'✝ w) * c' n.1 n.2.1 n.2.2) (∫ (w : R4), f'✝ w * f' w)
    --> ⊢ HasSum (fun n => (∫ (w : R4), basis px ny p n.1 n.2.1 n.2.2 w * (fun w => f✝ w + f'✝ w) w) * c' n.1 n.2.1 n.2.2) (∫ (w : R4), (fun w => f✝ w + f'✝ w) w * f' w)
    simp only [add_mul, mul_add, integral_add (u.dec.bd.int h'.dec.bd) (v.dec.bd.int h'.dec.bd), Dot.basis,
      integral_add ((dec_Ψ _).bd.int u.dec.bd) ((dec_Ψ _).bd.int v.dec.bd)]
    --> ⊢ HasSum (fun n => (∫ (a : R4), Ψ ![2 * n.1 + px, ny, 2 * n.2.1 + p, 2 * n.2.2 + p] a * f✝ a) * c' n.1 n.2.1 n.2.2 + (∫ (a : R4), Ψ ![2 * n.1 + px, ny, 2 * n.2.1 + p, 2 * n.2.2 + p] a * f'✝ a) * c' n.1 n.2.1 n.2.2) ((∫ (a : R4), f✝ a * f' a) + ∫ (a : R4), f'✝ a * f' a)
    exact a.add b
  --> a✝ : Series px ny p f✝;  x : ℝ
  --> a : HasSum (fun n => (∫ (w : R4), basis px ny p n.1 n.2.1 n.2.2 w * f✝ w) * c' n.1 n.2.1 n.2.2) (∫ (w : R4), f✝ w * f' w)
  --> ⊢ HasSum (fun n => (∫ (w : R4), basis px ny p n.1 n.2.1 n.2.2 w * (fun w => x * f✝ w) w) * c' n.1 n.2.1 n.2.2) (∫ (w : R4), (fun w => x * f✝ w) w * f' w)
  | smul _ x a => simp only [mul_left_comm _ x, mul_assoc x, integral_const_mul]; /-> ⊢ HasSum (fun n => x * ((∫ (a : R4), basis px ny p n.1 n.2.1 n.2.2 a * f✝ a) * c' n.1 n.2.1 n.2.2)) (x * ∫ (a : R4), f✝ a * f' a) -/ exact a.mul_left x
  | basis i j k =>
    --> i j k : ℕ
    --> ⊢ HasSum (fun n => (∫ (w : R4), basis px ny p n.1 n.2.1 n.2.2 w * basis px ny p i j k w) * c' n.1 n.2.1 n.2.2) (∫ (w : R4), basis px ny p i j k w * f' w)
    simp only [basis_orth, h'.2]
    --> ⊢ HasSum (fun n => (if (n.1, n.2.1, n.2.2) = (i, j, k) then 1 else 0) * c' n.1 n.2.1 n.2.2) (c' i j k)
    exact (hasSum_ite_eq (i, j, k) _).congr_fun fun n => by by_cases e : n = (i, j, k) <;> simp [e]

lemma finite (hp : p < 2) (t : Finset (ℕ × ℕ × ℕ)) (c : ℕ → C2) : ∃ f, Rep px ny p (fun i j k => if (i, j, k) ∈ t then c i j k else 0) f ∧
    Rep px ny p (fun i j k => (-1) ^ p * if (i, k, j) ∈ t then c i k j else 0) fun w => f (rot w) := by
  have one (a b e) : Rep px ny p _ (basis px ny p a b e) := ⟨.basis a b e, fun i j k => basis_orth i j k a b e⟩
  --> one : ∀ (a b e : ℕ), Rep px ny p (fun i j k => if (i, j, k) = (a, b, e) then 1 else 0) (basis px ny p a b e)
  induction t using Finset.induction with
  --> ⊢ ∃ f, Rep px ny p (fun i j k => if (i, j, k) ∈ ∅ then c i j k else 0) f ∧ Rep px ny p (fun i j k => (-1) ^ p * if (i, k, j) ∈ ∅ then c i k j else 0) fun w => f (rot w)
  | empty => exact ⟨fun _ => 0, ((one 0 0 0).smul 0).congr (by simp) (by simp), ((one 0 0 0).smul 0).congr (by simp) (by simp)⟩
  | insert n t hn ih =>
    --> n : ℕ × ℕ × ℕ;  hn : n ∉ t
    --> ih : ∃ f, Rep px ny p (fun i j k => if (i, j, k) ∈ t then c i j k else 0) f ∧ Rep px ny p (fun i j k => (-1) ^ p * if (i, k, j) ∈ t then c i k j else 0) fun w => f (rot w)
    --> ⊢ ∃ f, Rep px ny p (fun i j k => if (i, j, k) ∈ insert n t then c i j k else 0) f ∧ Rep px ny p (fun i j k => (-1) ^ p * if (i, k, j) ∈ insert n t then c i k j else 0) fun w => f (rot w)
    obtain ⟨f, h, h'⟩ := ih
    --> f : R4 → ℝ;  h : Rep px ny p (fun i j k => if (i, j, k) ∈ t then c i j k else 0) f
    --> h' : Rep px ny p (fun i j k => (-1) ^ p * if (i, k, j) ∈ t then c i k j else 0) fun w => f (rot w)
    obtain ⟨a, b, e⟩ := n
    --> a b e : ℕ;  hn : (a, b, e) ∉ t
    --> ⊢ ∃ f, Rep px ny p (fun i j k => if (i, j, k) ∈ insert (a, b, e) t then c i j k else 0) f ∧ Rep px ny p (fun i j k => (-1) ^ p * if (i, k, j) ∈ insert (a, b, e) t then c i k j else 0) fun w => f (rot w)
    refine ⟨_, (h.add ((one a b e).smul (c a b e))).congr (fun i j k => ?_) fun _ => rfl,
      (h'.add (((one a e b).smul ((-1) ^ p)).smul (c a b e))).congr (fun i k j => ?_) fun w => by simp only [basis, Ψ_rot _ _ _ _ _ hp]⟩
    --> i j k : ℕ
    --> ⊢ (if (i, j, k) ∈ insert (a, b, e) t then c i j k else 0) = (if (i, j, k) ∈ t then c i j k else 0) + c a b e * if (i, j, k) = (a, b, e) then 1 else 0
    all_goals by_cases h1 : i = a <;> by_cases h2 : j = b <;> by_cases h3 : k = e <;> simp [h1, h2, h3, hn, mul_comm]

end Rep

/-- Each array of coefficients gives a limit of singlets or triplets. -/
theorem Positive.trial (P : Positive) {s a} (hs : s < 2) (hp : parU s a < 2) :
    ∃ f, Rep (parS s a) (levelT s a) (parU s a) (coef s a) f ∧ Adm ((-1) ^ s) f := by
  let t := (Finset.range (slices s a)).biUnion fun i => {i} ×ˢ Finset.range (size s a i) ×ˢ Finset.range (size s a i)
  obtain ⟨f, h, h'⟩ := Rep.finite (px := parS s a) (ny := levelT s a) hp t (coef s a)
  --> f : R4 → ℝ
  --> h : Rep (parS s a) (levelT s a) (parU s a) (fun i j k => if (i, j, k) ∈ t then coef s a i j k else 0) f
  --> h' : Rep (parS s a) (levelT s a) (parU s a) (fun i j k => (-1) ^ parU s a * if (i, k, j) ∈ t then coef s a i k j else 0) fun w => f (rot w)
  have all (i j k) : (if (i, j, k) ∈ t then coef s a i j k else 0) = coef s a i j k := ite_eq_left_iff.2 fun hn => (coef_zero (by
    --> i j k : ℕ;  hn : (i, j, k) ∉ t  ⊢ size s a i ≤ j + k
    contrapose! hn
    --> hn : j + k < size s a i  ⊢ (i, j, k) ∈ t
    have : i < slices s a := by by_contra h; /-> h : ¬i < slices s a  ⊢ False -/ simp [size, h] at hn
    exact Finset.mem_biUnion.2 ⟨i, Finset.mem_range.2 this, by simp only [Finset.mem_product, Finset.mem_range, Finset.mem_singleton, true_and]; omega⟩)).symm
  simp only [all] at h h'
  --> h : Rep (parS s a) (levelT s a) (parU s a) (fun i j k => coef s a i j k) f
  --> h' : Rep (parS s a) (levelT s a) (parU s a) (fun i j k => (-1) ^ parU s a * coef s a i k j) fun w => f (rot w)
  have sq (n : ℕ) : (-1 : ℝ) ^ n * (-1) ^ n = 1 := by simp [← mul_pow]
  obtain ⟨A, hA, e⟩ := h.1.pull P
  --> A : R4 → ℝ;  hA : Pull A;  e : ∀ (w : R4), f w = A w * gauss w
  refine ⟨_, ((h.add (h'.smul ((-1) ^ s))).smul (1 / 2)).congr (fun i j k => ?_) fun w => ?_, P.adm (sq s) hA⟩
  --> i j k : ℕ
  --> ⊢ coef s a i j k = 1 / 2 * (coef s a i j k + (-1) ^ s * ((-1) ^ parU s a * coef s a i k j))
  · linear_combination 1 / 2 * coef_symm hs hp i k j
  --> w : R4  ⊢ 1 / 2 * (A w + (-1) ^ s * A (rot w)) * gauss w = 1 / 2 * (f w + (-1) ^ s * f (rot w))
  · simp only [e, gauss_rot]; /-> ⊢ 1 / 2 * (A w + (-1) ^ s * A (rot w)) * gauss w = 1 / 2 * (A w * gauss w + (-1) ^ s * (A (rot w) * gauss w)) -/ ring

end Dot
end

/-! ## The bounds -/
noncomputable section
namespace Dot
open Numerics Filter Topology Lowdin

/-- Functions that decay like a Gaussian, as do their derivatives. -/
def V : Submodule ℝ (R4 → ℝ) where
  carrier := {f | Dec1 1 f}
  add_mem' := Bd1.add
  zero_mem' := Bd1.compact contDiff_const HasCompactSupport.zero
  smul_mem' c _ h := (Bd1.const c).mul h

lemma dec_V (f : V) : Dec1 1 f.1 := f.2

def bilinear (B : (R4 → ℝ) → (R4 → ℝ) → ℝ) (symm : ∀ f h, B f h = B h f)
    (add : ∀ f f' h, Dec1 1 f → Dec1 1 f' → Dec1 1 h → B (fun w => f w + f' w) h = B f h + B f' h)
    (smul : ∀ c f h, Dec1 1 f → B (fun w => c * f w) h = c * B f h) : LinearMap.BilinForm ℝ V :=
  LinearMap.mk₂ ℝ (fun f h => B f.1 h.1) (fun f f' h => add _ _ _ f.2 f'.2 h.2) (fun c f _ => smul c _ _ f.2)
    (fun h f f' => by simp only [symm h.1]; exact add _ _ _ f.2 f'.2 h.2) fun c h f => by simp only [symm h.1]; /-> ⊢ B ↑(c • f) ↑h = c • B ↑f ↑h -/ exact smul c _ _ f.2

/-- The base problem `H₀ - E`. -/
def baseForm (E : ℝ) : LinearMap.BilinForm ℝ V := bilinear (form E) (form_symm E)
  (fun f f' h hf hf' hh => by
    --> ⊢ form E (fun w => f w + f' w) h = form E f h + form E f' h
    rw [form, form, form, ← integral_add (bd_dens E hf hh).integrable (bd_dens E hf' hh).integrable]
    --> ⊢ ∫ (w : R4), dens E (fun w => f w + f' w) h w = ∫ (a : R4), dens E f h a + dens E f' h a
    congr 1; ext w; simp only [dens, D_add hf.diff' hf'.diff', Fin.sum_univ_four]; /-> w : R4  ⊢ (long) -/ ring)
  fun c f h hf => by
    --> ⊢ form E (fun w => c * f w) h = c * form E f h
    rw [form, form, ← integral_const_mul]
    --> ⊢ ∫ (w : R4), dens E (fun w => c * f w) h w = ∫ (a : R4), c * dens E f h a
    congr 1; ext w; simp only [dens, D_smul c hf.diff', Fin.sum_univ_four]; /-> w : R4  ⊢ mass 0 w * (c * D 0 f w * D 0 h w) + mass 1 w * (c * D 1 f w * D 1 h w) + mass 2 w * (c * D 2 f w * D 2 h w) + mass 3 w * (c * D 3 f w * D 3 h w) + pot E w * (c * f w * h w) = c * (mass 0 w * (D 0 f w * D 0 h w) + mass 1 w * (D 1 f w * D 1 h w) + mass 2 w * (D 2 f w * D 2 h w) + mass 3 w * (D 3 f w * D 3 h w) + pot E w * (f w * h w)) -/ ring

/-- The repulsion `κ / r`. -/
def repulsionForm : LinearMap.BilinForm ℝ V := bilinear (fun f h => g * ∫ w, f w * h w) (fun f h => by simp only [mul_comm])
  (fun f f' h hf hf' hh => by simp only [add_mul, integral_add (hf.bd.int hh.bd) (hf'.bd.int hh.bd), mul_add])
  fun c f h _ => by simp only [mul_assoc, integral_const_mul]; /-> ⊢ g * (c * ∫ (a : R4), f a * h a) = c * (g * ∫ (w : R4), f w * h w) -/ ring

lemma baseForm_apply (E) (f h : V) : baseForm E f h = form E f.1 h.1 := rfl
lemma repulsionForm_apply (f h : V) : repulsionForm f h = g * ∫ w, f.1 w * h.1 w := rfl

/-- The count of the base problem's levels extends to limits of test functions. -/
theorem base_index (P : Positive) (O : Orbitals) {s} (hs : s < 2) (hE : lower s ≤ modes + 2 * offset) {n} (hn : below s ≤ n) :
    IndexAtMost (baseForm (lower s)) {f | Adm ((-1) ^ s) f.1} n := by
  intro F hF
  --> F : Fin (n + 1) → ↥V;  hF : ∀ (i : Fin (n + 1)), F i ∈ {f | Adm ((-1) ^ s) ↑f}
  --> ⊢ ∃ x, x ≠ 0 ∧ 0 ≤ ((baseForm (Numerics.lower s)) (∑ i, x i • F i)) (∑ i, x i • F i)
  choose ψ hψ hb using hF
  --> ψ : Fin (n + 1) → ℕ → Z → ℝ;  hψ : ∀ (i : Fin (n + 1)) (k : ℕ), Test ((-1) ^ s) (ψ i k)
  --> hb : ∀ (i : Fin (n + 1)), Bd1 1 (fun k w => ψ i k (LC w)) ↑(F i)
  choose x hx h using fun k => O.index hs hE hn (ψ · k) (hψ · k)
  --> x : ℕ → Fin (n + 1) → ℝ;  hx : ∀ (k : ℕ), ‖x k‖ = 1
  --> h : ∀ (k : ℕ), 0 ≤ free (Numerics.lower s) fun z => ∑ i, x k i * ψ i k z
  obtain ⟨y, hy, φ, hφ, lim⟩ := (isCompact_sphere (0 : Fin (n + 1) → ℝ) 1).tendsto_subseq fun k => mem_sphere_zero_iff_norm.2 (hx k)
  --> y : Fin (n + 1) → ℝ;  hy : y ∈ Metric.sphere 0 1;  φ : ℕ → ℕ;  hφ : StrictMono φ
  --> lim : Tendsto (x ∘ φ) atTop (𝓝 y)
  refine ⟨y, by rintro rfl; simp at hy, ?_⟩
  --> ⊢ 0 ≤ ((baseForm (Numerics.lower s)) (∑ i, y i • F i)) (∑ i, y i • F i)
  rw [expand]
  --> ⊢ 0 ≤ ∑ i, ∑ j, y i * ((baseForm (Numerics.lower s)) (F i)) (F j) * y j
  rw [tendsto_pi_nhds] at lim
  --> lim : ∀ (x_1 : Fin (n + 1)), Tendsto (fun i => (x ∘ φ) i x_1) atTop (𝓝 (y x_1))
  refine ge_of_tendsto' (tendsto_finsetSum _ fun i _ => tendsto_finsetSum _ fun j _ =>
    ((lim i).mul ((bd_dens (lower s) (hb i) (hb j)).tendsto.comp hφ.tendsto_atTop)).mul (lim j)) fun k => ?_
  --> k : ℕ
  --> ⊢ 0 ≤ ∑ c, ∑ c_1, (x ∘ φ) k c * ((fun k => ∫ (w : R4), dens (Numerics.lower s) (fun w => ψ c k (LC w)) (fun w => ψ c_1 k (LC w)) w) ∘ φ) k * (x ∘ φ) k c_1
  have h1 := (P.forms (Test.sum Finset.univ (x (φ k)) (hψ · (φ k))) (lower s)).1.1 (h (φ k))
  --> h1 : 0 ≤ form (Numerics.lower s) (fun w => ∑ i, x (φ k) i * ψ i (φ k) (LC w)) fun w => ∑ i, x (φ k) i * ψ i (φ k) (LC w)
  refine h1.trans_eq (Eq.trans ?_ (expand (baseForm (lower s)) (fun i => ⟨_, P.dec (hψ i (φ k))⟩) (x (φ k))))
  --> ⊢ (form (Numerics.lower s) (fun w => ∑ i, x (φ k) i * ψ i (φ k) (LC w)) fun w => ∑ i, x (φ k) i * ψ i (φ k) (LC w)) = ((baseForm (Numerics.lower s)) (∑ i, x (φ k) i • ⟨fun w => ψ i (φ k) (LC w), ⋯⟩)) (∑ i, x (φ k) i • ⟨fun w => ψ i (φ k) (LC w), ⋯⟩)
  rw [baseForm_apply]
  --> ⊢ … = form (Numerics.lower s) ↑… ↑…
  congr 1 <;> ext w <;> simp

lemma negative_of_near {n} (few : n ≤ 1024) {ε : ℝ} (hε : 0 < ε) {A : ℕ → ℕ → ℝ} (h : psd n fun a b => -A a b - if a = b then 2048 * ε else 0)
    {M : Fin n → Fin n → ℝ} (near : ∀ a b : Fin n, |A a b - M a b| ≤ ε) (x : Fin n → ℝ) (hx : x ≠ 0) : ∑ a, ∑ b, x a * M a b * x b < 0 := by
  have h := (psd_iff _ _).1 h fun a => if h : a < n then x ⟨a, h⟩ else 0
  --> h : 0 ≤ quad n (fun a b => -A a b - if a = b then 2048 * ε else 0) fun a => if h : a < n then x ⟨a, h⟩ else 0
  rw [quad_sub, quad_diag, quad] at h
  --> h : 0 ≤ (∑ i ∈ Finset.range n, ∑ j ∈ Finset.range n, (if h : i < n then x ⟨i, h⟩ else 0) * -A i j * if h : j < n then x ⟨j, h⟩ else 0) - ∑ a ∈ Finset.range n, 2048 * ε * (if h : a < n then x ⟨a, h⟩ else 0) ^ 2
  simp only [Finset.sum_range, Fin.is_lt, dite_true, Fin.eta, mul_neg, neg_mul, Finset.sum_neg_distrib, ← Finset.mul_sum] at h
  --> h : 0 ≤ -∑ x_1, ∑ x_2, x x_1 * A ↑x_1 ↑x_2 * x x_2 - 2048 * ε * ∑ x_1, x x_1 ^ 2
  obtain ⟨a, ha⟩ := Function.ne_iff.1 hx
  --> a : Fin n;  ha : x a ≠ 0 a
  have pos : 0 < ε * ∑ a, x a ^ 2 := mul_pos hε (Finset.sum_pos' (fun _ _ => sq_nonneg _) ⟨a, Finset.mem_univ _, sq_pos_of_ne_zero ha⟩)
  have le : ∑ a, ∑ b, x a * M a b * x b ≤ ∑ a : Fin n, ∑ b : Fin n, (x a * A a b * x b + ε / 2 * (x a ^ 2 + x b ^ 2)) :=
    Finset.sum_le_sum fun a _ => Finset.sum_le_sum fun b _ => by
      --> ha : x a✝ ≠ 0 a✝;  x✝¹ : a ∈ Finset.univ;  b : Fin n;  x✝ : b ∈ Finset.univ
      --> ⊢ x a * M a b * x b ≤ x a * A ↑a ↑b * x b + ε / 2 * (x a ^ 2 + x b ^ 2)
      obtain ⟨l, u⟩ := abs_le.1 (near a b)
      --> l : -ε ≤ A ↑a ↑b - M a b;  u : A ↑a ↑b - M a b ≤ ε
      linarith [mul_le_mul_of_nonneg_right l (sq_nonneg (x a + x b)), mul_le_mul_of_nonneg_right u (sq_nonneg (x a - x b))]
  simp only [Finset.sum_add_distrib, ← Finset.mul_sum, Finset.sum_const, Finset.card_fin, nsmul_eq_mul] at le
  --> le : ∑ a, ∑ b, x a * M a b * x b ≤ ∑ x_1, ∑ x_2, x x_1 * A ↑x_1 ↑x_2 * x x_2 + ε / 2 * (↑n * ∑ x_1, x x_1 ^ 2 + ↑n * ∑ x_1, x x_1 ^ 2)
  linarith [mul_le_mul_of_nonneg_right (show (n : ℝ) ≤ 1024 from mod_cast few) pos.le]

/-- The lower bound, by Löwdin's inner projection of the repulsion. -/
theorem lower_bound (P : Positive) (S : Sizes Freud.r) {s} (hs : s < 2)
    (index : IndexAtMost (baseForm (lower s)) {f | Adm ((-1) ^ s) f.1} (rank s))
    (shape : ∀ f < rank s, Modest s f (lower s)) (few : rank s ≤ 1024)
    (matrix : psd (rank s) fun a b => -∑ i ∈ Finset.range (slices s 0 + 2), lowdinPart i s a b - if a = b then 2048 * (2 ^ 250 * eta) else 0) :
    EnergyAtLeast ((-1) ^ s) (lower s) := by
  intro ψ h1 h2 h3
  --> ψ : (Fin 2 → Space) → ℝ;  h1 : ContDiff ℝ (↑⊤) ψ;  h2 : HasCompactSupport ψ
  --> h3 : ∀ (x : Fin 2 → Space), ψ (x ∘ ⇑(Equiv.swap 0 1)) = (-1) ^ s * ψ x
  --> ⊢ Numerics.lower s * ∫ (x : Fin 2 → Space), ψ x ^ 2 ≤ ∫ (x : Fin 2 → Space), kinetic ψ x + potential x * ψ x ^ 2
  have hψ : Test _ ψ := ⟨h1, h2, h3⟩
  --> hψ : Test ((-1) ^ s) ψ
  have hg := P.hg
  --> hg : 0 < g
  have sh (a : Fin (rank s)) := shape a a.2
  --> sh : ∀ (a : Fin (rank s)), Modest s (↑a) (Numerics.lower s)
  choose f rep adm using fun a => P.trial hs (sh a).2.1
  --> f : Fin (rank s) → R4 → ℝ
  --> rep : ∀ (a : Fin (rank s)), Rep (parS s ↑a) (levelT s ↑a) (parU s ↑a) (coef s ↑a) (f a)
  --> adm : ∀ (a : Fin (rank s)), Adm ((-1) ^ s) (f a)
  have op (a) := (rep a).op (sh a).1 (sh a).2.1 (lower s)
  -- The projection is on the functions G = (r / κ) (H₀ - E) F.
  --> op : ∀ (a : Fin (rank s)), Rep (parS s ↑a) (levelT s ↑a) (parU s ↑a) (Lc (parS s ↑a) (levelT s ↑a) (parU s ↑a) (Numerics.lower s) (coef s ↑a)) (Lop (Numerics.lower s) (f a))
  let F (a) : V := ⟨f a, (rep a).dec⟩
  let G (a) : V := ⟨_, ((op a).smul g⁻¹).dec⟩
  let u₀ : V := ⟨_, P.dec hψ⟩
  have symm (u v) : repulsionForm u v = repulsionForm v u := by simp only [repulsionForm_apply, mul_comm]
  have pos (u) : 0 ≤ repulsionForm u u := mul_nonneg hg.le (integral_nonneg fun w => mul_self_nonneg _)
  have choice (a u) : repulsionForm (G a) u = baseForm (lower s) (F a) u := by
    simp only [repulsionForm_apply, baseForm_apply, F, G, form_eq _ (rep a).dec (rep a).1.dec' (dec_V u), mul_assoc, integral_const_mul]
    --> ⊢ g * (g⁻¹ * ∫ (a_1 : R4), Lop (Numerics.lower s) (f a) a_1 * ↑u a_1) = ∫ (w : R4), Lop (Numerics.lower s) (f a) w * ↑u w
    exact mul_inv_cancel_left₀ hg.ne' _
  have entry (a b : Fin (rank s)) : |∑ i ∈ Finset.range (slices s 0 + 2), lowdinPart i s a b -
      g * (repulsionForm (G a) (G b) + baseForm (lower s) (F a) (F b))| ≤ 2 ^ 250 * eta := by
    have ra := ((op a).smul 1).add ((rep a).smul 0)
    --> ra : Rep (parS s ↑a) (levelT s ↑a) (parU s ↑a) (fun i j k => 1 * Lc (parS s ↑a) (levelT s ↑a) (parU s ↑a) (Numerics.lower s) (coef s ↑a) i j k + 0 * coef s (↑a) i j k) fun w => 1 * Lop (Numerics.lower s) (f a) w + 0 * f a w
    have rb := (op b).add ((rep b).smul g)
    --> rb : Rep (parS s ↑b) (levelT s ↑b) (parU s ↑b) (fun i j k => Lc (parS s ↑b) (levelT s ↑b) (parU s ↑b) (Numerics.lower s) (coef s ↑b) i j k + g * coef s (↑b) i j k) fun w => Lop (Numerics.lower s) (f b) w + g * f b w
    have e : g * (repulsionForm (G a) (G b) + baseForm (lower s) (F a) (F b)) =
        ∫ w, (1 * Lop (lower s) (f a) w + 0 * f a w) * (Lop (lower s) (f b) w + g * f b w) := by
      rw [← choice, ← map_add, repulsionForm_apply, ← integral_const_mul, ← integral_const_mul]
      --> ⊢ ∫ (a_1 : R4), g * (g * (↑(G a) a_1 * ↑(G b + F b) a_1)) = …
      congr 1; ext w; simp [F, G]; /-> w : R4  ⊢ g * (g * (g⁻¹ * Lop (Numerics.lower s) (f a) w * (g⁻¹ * Lop (Numerics.lower s) (f b) w + f b w))) = Lop (Numerics.lower s) (f a) w * … -/ field_simp
    rw [e]
    --> ⊢ |… - ∫ (w : R4), (1 * Lop (Numerics.lower s) (f a) w + 0 * f a w) * (Lop (Numerics.lower s) (f b) w + g * f b w)| ≤ 2 ^ 250 * eta
    simp only [lowdinPart, a.2, b.2, true_and]
    --> ⊢ |(∑ i ∈ Finset.range (slices s 0 + 2), if parS s ↑a = parS s ↑b ∧ levelT s ↑a = levelT s ↑b ∧ parU s ↑a = parU s ↑b then part s (↑a) (↑b) i (Numerics.lower s) 1 0 else 0) - …| ≤ 2 ^ 250 * eta
    split_ifs with h
    --> h : parS s ↑a = parS s ↑b ∧ levelT s ↑a = levelT s ↑b ∧ parU s ↑a = parU s ↑b
    --> ⊢ |∑ x ∈ Finset.range (slices s 0 + 2), part s (↑a) (↑b) x (Numerics.lower s) 1 0 - …| ≤ 2 ^ 250 * eta
    · rw [← h.1, ← h.2.1, ← h.2.2] at rb
      --> rb : Rep (parS s ↑a) (levelT s ↑a) (parU s ↑a) (fun i j k => Lc (parS s ↑a) (levelT s ↑a) (parU s ↑a) (Numerics.lower s) (coef s ↑b) i j k + g * coef s (↑b) i j k) …
      have total := ra.inner rb
      --> total : HasSum (fun n => (1 * Lc (parS s ↑a) (levelT s ↑a) (parU s ↑a) (Numerics.lower s) (coef s ↑a) n.1 n.2.1 n.2.2 + 0 * coef s (↑a) n.1 n.2.1 n.2.2) * (Lc (parS s ↑a) (levelT s ↑a) (parU s ↑a) (Numerics.lower s) (coef s ↑b) n.1 n.2.1 n.2.2 + g * coef s (↑b) n.1 n.2.1 n.2.2)) (∫ (w : R4), (1 * Lop (Numerics.lower s) (f a) w + 0 * f a w) * (Lop (Numerics.lower s) (f b) w + g * f b w))
      exact sum_part (E := lower s) (x := 1) (y := 0) S hs (sh a) (sh b) h.2.2 (by simp) (by simp) total
    --> h : ¬(parS s ↑a = parS s ↑b ∧ levelT s ↑a = levelT s ↑b ∧ parU s ↑a = parU s ↑b)
    --> ⊢ |∑ x ∈ Finset.range (slices s 0 + 2), 0 - …| ≤ 2 ^ 250 * eta
    · rw [ra.1.orth (sh a).1 (sh a).2.1 (sh b).1 (sh b).2.1 h rb.1]; /-> ⊢ |∑ x ∈ Finset.range (slices s 0 + 2), 0 - 0| ≤ 2 ^ 250 * eta -/ simp [eta_pos.le]
  have negative (x : Fin (rank s) → ℝ) (hx : x ≠ 0) :
      ∑ a, ∑ b, x a * (repulsionForm (G a) (G b) + baseForm (lower s) (F a) (F b)) * x b < 0 := by
    have := negative_of_near few (mul_pos (by positivity) eta_pos) matrix entry x hx
    --> this : ∑ a, ∑ b, x a * (g * ((repulsionForm (G a)) (G b) + ((baseForm (Numerics.lower s)) (F a)) (F b))) * x b < 0
    simp only [mul_left_comm _ g, mul_assoc g, ← Finset.mul_sum] at this
    --> this : g * ∑ i, ∑ i_1, x i * ((repulsionForm (G i)) (G i_1) + ((baseForm (Numerics.lower s)) (F i)) (F i_1)) * x i_1 < 0
    exact neg_of_mul_neg_right this hg.le
  rw [(P.forms hψ _).2]
  --> ⊢ 0 ≤ (form (Numerics.lower s) (fun w => ψ (LC w)) fun w => ψ (LC w)) + g * ∫ (w : R4), ψ (LC w) * ψ (LC w)
  calc 0 ≤ baseForm (lower s) u₀ u₀ + innerProjection repulsionForm G u₀ :=
        intermediate_nonneg (f := F) (fun _ _ => form_symm _ _ _) symm pos index adm choice negative ⟨fun _ => ψ, fun _ => hψ, P.dec hψ⟩
    _ ≤ baseForm (lower s) u₀ u₀ + repulsionForm u₀ u₀ := by linarith [innerProjection_le (g := G) symm pos u₀]

/-- The upper bound, by Rayleigh and Ritz. -/
theorem upper_bound (P : Positive) (S : Sizes Freud.r) {s} (hs : s < 2) (m : Modest s 0 (upper s))
    (h : ∑ i ∈ Finset.range (slices s 0 + 2), ritzPart i s + 2 ^ 250 * eta < 0) : ¬EnergyAtLeast ((-1) ^ s) (upper s) := by
  intro hE
  --> hE : EnergyAtLeast ((-1) ^ s) (Numerics.upper s)  ⊢ False
  obtain ⟨f, rep, ψ, hψ, hb⟩ := P.trial hs m.2.1
  --> f : R4 → ℝ;  rep : Rep (parS s 0) (levelT s 0) (parU s 0) (coef s 0) f;  ψ : ℕ → Z → ℝ
  --> hψ : ∀ (k : ℕ), Test ((-1) ^ s) (ψ k);  hb : Bd1 1 (fun k w => ψ k (LC w)) f
  have op := rep.op m.1 m.2.1 (upper s)
  --> op : Rep (parS s 0) (levelT s 0) (parU s 0) (Lc (parS s 0) (levelT s 0) (parU s 0) (Numerics.upper s) (coef s 0)) (Lop (Numerics.upper s) f)
  have h0 : 0 ≤ form (upper s) f f + g * ∫ w, f w * f w :=
    ge_of_tendsto' ((bd_dens _ hb hb).tendsto.add ((hb.bd.mul hb.bd).tendsto.const_mul g)) fun k =>
      (P.forms (hψ k) _).2.1 (hE _ (hψ k).1 (hψ k).2 (hψ k).3)
  rw [form_eq _ rep.dec rep.1.dec' rep.dec, ← integral_const_mul,
    ← integral_add (op.dec.bd.int rep.dec.bd) ((rep.dec.bd.int rep.dec.bd).const_mul g)] at h0
  --> h0 : 0 ≤ ∫ (a : R4), Lop (Numerics.upper s) f a * f a + g * (f a * f a)
  unfold ritzPart at h
  --> h : ∑ i ∈ Finset.range (slices s 0 + 2), part s 0 0 i (Numerics.upper s) 0 1 + 2 ^ 250 * eta < 0
  have total := ((op.smul 0).add (rep.smul 1)).inner (op.add (rep.smul g))
  --> total : HasSum (fun n => (0 * Lc (parS s 0) (levelT s 0) (parU s 0) (Numerics.upper s) (coef s 0) n.1 n.2.1 n.2.2 + 1 * coef s 0 n.1 n.2.1 n.2.2) * (Lc (parS s 0) (levelT s 0) (parU s 0) (Numerics.upper s) (coef s 0) n.1 n.2.1 n.2.2 + g * coef s 0 n.1 n.2.1 n.2.2)) (∫ (w : R4), (0 * Lop (Numerics.upper s) f w + 1 * f w) * (Lop (Numerics.upper s) f w + g * f w))
  have := (abs_le.1 (sum_part (E := upper s) (x := 0) (y := 1) S hs m m rfl (by simp) (by simp) total)).1
  --> this : -(2 ^ 250 * eta) ≤ ∑ i ∈ Finset.range (slices s 0 + 2), part s 0 0 i (Numerics.upper s) 0 1 - ∫ (w : R4), (0 * Lop (Numerics.upper s) f w + 1 * f w) * (Lop (Numerics.upper s) f w + g * f w)
  have h1 : 0 ≤ ∫ w, (0 * Lop (upper s) f w + 1 * f w) * (Lop (upper s) f w + g * f w) := h0.trans_eq (by congr 1; ext w; /-> w : R4  ⊢ Lop (Numerics.upper s) f w * f w + g * (f w * f w) = (0 * Lop (Numerics.upper s) f w + 1 * f w) * (Lop (Numerics.upper s) f w + g * f w) -/ ring)
  linarith

lemma energy_mono {s E E'} (h : EnergyAtLeast s E) (le : E' ≤ E) : EnergyAtLeast s E' := fun ψ a b c =>
  (mul_le_mul_of_nonneg_right le (integral_nonneg fun _ => sq_nonneg _)).trans (h ψ a b c)

theorem enclosure (facts : Facts) {s} (hs : s < 2) : EnergyAtLeast ((-1) ^ s) (lower s) ∧ ¬EnergyAtLeast ((-1) ^ s) (upper s) := by
  obtain ⟨⟨ho, ht, hl⟩, m1, m2, m3, count, close, ⟨hd, hk, hP, hB⟩, shape, ⟨z1, z2, z3, z4, z5⟩, crude, lowdin, ritz, -⟩ := facts
  --> ho : 1 ≤ omega;  ht : 1 ≤ theta;  hl : ∀ i < modes, 0 ≤ level i
  --> m1 : psd modes fun a b => (if a = b then omega * (↑a + 1 / 2) + offset else 0) + ∑ n ∈ Finset.range (modes - 2), 1 / (32 * omega ^ 2 * d ^ 2) * factor n a * factor n b - ∑ i ∈ Finset.range modes, level i * orbital i a * orbital i b
  --> m2 : psd modes fun a b => (if a = b then 1 else 0) - ∑ i ∈ Finset.range modes, 1 * orbital i a * orbital i b
  --> m3 : psd modes fun a b => ∑ i ∈ Finset.range modes, theta * orbital i a * orbital i b - if a = b then 1 else 0
  --> count : ∀ s < 2, 0 ≤ Numerics.lower s ∧ Numerics.lower s ≤ ↑modes + 2 * offset ∧ below s ≤ rank s
  --> close : ∀ n < span, √(freud (2 * rounds + 1) n) ≤ rho n + eta ∧ rho n + eta ≤ 8;  hd : 0 < d
  --> hk : 0 < kappa;  hP : 0 < scaleP;  hB : 0 < scaleB
  --> shape : ∀ s < 2, 0 < rank s ∧ ∀ f < rank s, parS s f < 2 ∧ parU s f < 2 ∧ slices s f ≤ slices s 0
  --> z1 : |scaleB| ≤ 2 ^ 10;  z2 : |kPlus| ≤ big;  z3 : |kMinus| ≤ big;  z4 : |g| ≤ big;  z5 : span ≤ 8192
  --> crude : ∀ s < 2, rank s ≤ 1024 ∧ slices s 0 ≤ 4094 ∧ ∀ i < slices s 0 + 2, ∀ f < rank s, 2 * reach s f i + 16 ≤ span ∧ (∀ o < 8, |across (2 * i + parS s f) (levelT s f) (Numerics.lower s) o| ≤ big) ∧ (∀ o < 8, |across (2 * i + parS s f) (levelT s f) (Numerics.upper s) o| ≤ big) ∧ ∀ j < size s f i, ∀ k < min (j + 1) (size s f i - j), |coef s f i j k| ≤ 1
  --> lowdin : ∀ s < 2, psd (rank s) fun fa fb => -∑ i ∈ Finset.range (slices s 0 + 2), lowdinPart i s fa fb - if fa = fb then 2048 * (2 ^ 250 * eta) else 0
  --> ritz : ∀ s < 2, ∑ i ∈ Finset.range (slices s 0 + 2), ritzPart i s + 2 ^ 250 * eta < 0
  have P : Positive := ⟨hd, hk, hP, hB⟩
  simp only [psd_iff, quad_sub, quad_add, quad_diag, quad_gram, sub_nonneg] at m1 m2 m3
  --> m1 : ∀ (x : ℕ → ℝ), ∑ i ∈ Finset.range modes, level i * (∑ a ∈ Finset.range modes, orbital i a * x a) ^ 2 ≤ ∑ a ∈ Finset.range modes, (omega * (↑a + 1 / 2) + offset) * x a ^ 2 + ∑ i ∈ Finset.range (modes - 2), 1 / (32 * omega ^ 2 * d ^ 2) * (∑ a ∈ Finset.range modes, factor i a * x a) ^ 2
  --> m2 : ∀ (x : ℕ → ℝ), ∑ i ∈ Finset.range modes, 1 * (∑ a ∈ Finset.range modes, orbital i a * x a) ^ 2 ≤ ∑ a ∈ Finset.range modes, 1 * x a ^ 2
  --> m3 : ∀ (x : ℕ → ℝ), ∑ a ∈ Finset.range modes, 1 * x a ^ 2 ≤ ∑ i ∈ Finset.range modes, theta * (∑ a ∈ Finset.range modes, orbital i a * x a) ^ 2
  have O : Orbitals := ⟨hd, ho, ht, hl, m1, by simpa only [one_mul, along] using m2,
    by simpa only [one_mul, along, ← Finset.mul_sum] using m3⟩
  obtain ⟨h0, sh⟩ := shape s hs
  --> h0 : 0 < rank s;  sh : ∀ f < rank s, parS s f < 2 ∧ parU s f < 2 ∧ slices s f ≤ slices s 0
  obtain ⟨few, short, cr⟩ := crude s hs
  --> few : rank s ≤ 1024;  short : slices s 0 ≤ 4094
  --> cr : ∀ i < slices s 0 + 2, ∀ f < rank s, 2 * reach s f i + 16 ≤ span ∧ (∀ o < 8, |across (2 * i + parS s f) (levelT s f) (Numerics.lower s) o| ≤ big) ∧ (∀ o < 8, |across (2 * i + parS s f) (levelT s f) (Numerics.upper s) o| ≤ big) ∧ ∀ j < size s f i, ∀ k < min (j + 1) (size s f i - j), |coef s f i j k| ≤ 1
  have S : Sizes Freud.r := ⟨fun n hn => by
    --> n : ℕ;  hn : n < span  ⊢ Near 3 (rho n) (Freud.r n)
    have l : rho n ≤ Freud.r n := Real.sqrt_le_sqrt ((Freud.enclose _ n).2.1 (by omega))
    have u : Freud.r n ≤ rho n + eta := (Real.sqrt_le_sqrt ((Freud.enclose _ n).2.2 (by omega))).trans (close n hn).1
    have p : 0 ≤ rho n := Real.sqrt_nonneg _
    constructor <;> rw [abs_le] <;> constructor <;> linarith [(close n hn).2, eta_pos], z1, z2, z3, z4, z5⟩
  exact ⟨lower_bound P S hs (base_index P O hs (count s hs).2.1 (count s hs).2.2)
      (fun f hf => ⟨(sh f hf).1, (sh f hf).2.1, (sh f hf).2.2, short, fun i hi => let ⟨a, b, _, c⟩ := cr i hi f hf; ⟨a, b, c⟩⟩) few (lowdin s hs),
    upper_bound P S hs ⟨(sh 0 h0).1, (sh 0 h0).2.1, le_rfl, short, fun i hi => let ⟨a, _, b, c⟩ := cr i hi 0 h0; ⟨a, b, c⟩⟩ (ritz s hs)⟩

theorem exchange_energy (facts : Facts) {a b} (h : a ≤ lower 1 - upper 0 ∧ upper 1 - lower 0 ≤ b) : Claim a ∧ ¬Claim b := by
  obtain ⟨s1, s2⟩ := enclosure facts (s := 0) (by norm_num)
  --> s1 : EnergyAtLeast ((-1) ^ 0) (Numerics.lower 0);  s2 : ¬EnergyAtLeast ((-1) ^ 0) (Numerics.upper 0)
  obtain ⟨t1, t2⟩ := enclosure facts (s := 1) (by norm_num)
  --> t1 : EnergyAtLeast ((-1) ^ 1) (Numerics.lower 1);  t2 : ¬EnergyAtLeast ((-1) ^ 1) (Numerics.upper 1)
  rw [pow_zero] at s1 s2
  --> s1 : EnergyAtLeast 1 (Numerics.lower 0);  s2 : ¬EnergyAtLeast 1 (Numerics.upper 0)
  rw [pow_one] at t1 t2
  --> t1 : EnergyAtLeast (-1) (Numerics.lower 1);  t2 : ¬EnergyAtLeast (-1) (Numerics.upper 1)
  refine ⟨⟨_, t1, fun h' => s2 (energy_mono h' (by linarith [h.1]))⟩, fun ⟨E, e1, e2⟩ => e2 (energy_mono s1 ?_)⟩
  --> x✝ : Claim b;  E : ℝ;  e1 : EnergyAtLeast (-1) E;  e2 : ¬EnergyAtLeast 1 (E - b)
  --> ⊢ E - b ≤ Numerics.lower 0
  have : E < upper 1 := lt_of_not_ge fun h => t2 (energy_mono e1 h)
  linarith [h.2]

end Dot
end

theorem main : Facts → Claim (0.03924454496886092911508540282826561257724527497434780827674791499847755667315262655077087319242544040311669105964974517853456576645922586683577506826423097622262332793724868164009195594554096646370409638982990437649933253325728666123186037211573334998317032370715854370381560737587849195374939672044738421757190709234182896006130304563680818409778678686427897884592117953200138183) ∧ ¬Claim (0.03924454496886092911508540282826561257724527497434780827674791499847755667315262655077087319242544040311669105964974517853456576645922586683577506826423097622262332793724868164009195594554096646370409638982990437649933253325728666123186037211573334998317032370715854370381560737587849195374939672044738421757190709234182896006130304563680818409778678686427897884592117953201593570) :=
  fun facts => Dot.exchange_energy facts facts.2.2.2.2.2.2.2.2.2.2.2.2.1
```
